# BeH₃F in every geometry: bounds proved in Lean

## Problem

I want rigorous lower and upper bounds on the infimum of the ground-state energy of BeH₃F (16 electrons), in hartree, over all geometries. The nuclei may be arbitrarily close together or far apart. The Hamiltonian is the nonrelativistic Coulomb one, with point nuclei clamped at each geometry, and the energy includes their repulsion.

## Result

The exact value is between -827.632 and 0.000001.

## The claim in Lean 4

```lean
import Mathlib

open MeasureTheory

abbrev Space := EuclideanSpace ℝ (Fin 3)

/-- `N` quantum particles: their masses, their potential energy, and a condition on their wave function. -/
structure Particles (N : ℕ) where
  mass : Fin N → ℝ
  potential : (Fin N → Space) → ℝ
  Allowed : ((Fin N → Space) → ℝ) → Prop

def Particles.IsState {N : ℕ} (S : Particles N) (ψ : (Fin N → Space) → ℝ) : Prop :=
  ContDiff ℝ (⊤ : ℕ∞) ψ ∧ HasCompactSupport ψ ∧ S.Allowed ψ ∧ ∫ x, ψ x ^ 2 = 1

noncomputable def kinetic {N : ℕ} (mass : Fin N → ℝ) (ψ : (Fin N → Space) → ℝ)
    (x : Fin N → Space) : ℝ :=
  ∑ i, ∑ k, fderiv ℝ ψ x (Pi.single i (EuclideanSpace.single k 1)) ^ 2 / (2 * mass i)

noncomputable def Particles.energy {N : ℕ} (S : Particles N) (ψ : (Fin N → Space) → ℝ) : ℝ :=
  ∫ x, (kinetic S.mass ψ x + S.potential x * ψ x ^ 2)

noncomputable def Particles.groundEnergy {N : ℕ} (S : Particles N) : ℝ :=
  sInf (S.energy '' {ψ | S.IsState ψ})

/-- The Pauli principle for electrons, of which the first `up` have spin up and the rest spin down. -/
def Pauli {N : ℕ} (up : ℕ) (ψ : (Fin N → Space) → ℝ) : Prop :=
  ∀ i j : Fin N, i ≠ j → (i.val < up ↔ j.val < up) → ∀ x, ψ (x ∘ Equiv.swap i j) = -ψ x

/-- The Coulomb energy of electrons at `x`, among nuclei given as (charge, position). -/
noncomputable def coulomb {N : ℕ} (nuclei : List (ℝ × Space)) (x : Fin N → Space) : ℝ :=
  ∑ i, ((∑ j ∈ Finset.Iio i, 1 / ‖x i - x j‖) - (nuclei.map fun n => n.1 / ‖x i - n.2‖).sum)

/-- The Coulomb repulsion of the nuclei, with each pair counted once. -/
noncomputable def nuclearRepulsion : List (ℝ × Space) → ℝ
  | [] => 0
  | n :: rest => (rest.map fun m => n.1 * m.1 / ‖n.2 - m.2‖).sum + nuclearRepulsion rest

/-- `N` electrons, `up` of them with spin up, among fixed nuclei. -/
noncomputable def molecule (N up : ℕ) (nuclei : List (ℝ × Space)) : Particles N where
  mass _ := 1
  potential x := coulomb nuclei x + nuclearRepulsion nuclei
  Allowed := Pauli up

/-- The same particles, with a further condition on their wave function. -/
def Particles.restrict {N : ℕ} (S : Particles N) (P : ((Fin N → Space) → ℝ) → Prop) : Particles N :=
  { S with Allowed := fun ψ => S.Allowed ψ ∧ P ψ }

/-- The same particles, with `V` added to their potential energy. -/
def Particles.perturb {N : ℕ} (S : Particles N) (V : (Fin N → Space) → ℝ) : Particles N :=
  { S with potential := fun x => S.potential x + V x }

/-- The energy levels, by the min-max principle. They are counted from 0, with multiplicity. -/
noncomputable def Particles.level {N : ℕ} (S : Particles N) (k : ℕ) : ℝ :=
  sInf {E | ∃ ψ : Fin (k + 1) → (Fin N → Space) → ℝ, ∀ c : Fin (k + 1) → ℝ, ∑ a, c a ^ 2 = 1 →
    S.IsState (∑ a, c a • ψ a) ∧ S.energy (∑ a, c a • ψ a) ≤ E}

noncomputable def mean {N : ℕ} (f ψ : (Fin N → Space) → ℝ) : ℝ :=
  ∫ x, f x * ψ x ^ 2

/-- The value of `A` in the ground state, or its least value if there are several: the lower limit of
`A ψ` as the energy of `ψ` tends to the lowest. -/
noncomputable def Particles.groundValue {N : ℕ} (S : Particles N) (A : ((Fin N → Space) → ℝ) → ℝ) : ℝ :=
  sSup {a | ∃ ε > 0, ∀ ψ, S.IsState ψ → S.energy ψ ≤ S.groundEnergy + ε → a ≤ A ψ}

/-- The ground-state energy with nuclei of the given charges at `R`. -/
noncomputable def surface (N up : ℕ) {M : ℕ} (charges : Fin M → ℝ) (R : Fin M → Space) : ℝ :=
  (molecule N up (List.ofFn fun a => (charges a, R a))).groundEnergy

noncomputable def energyAt : (Fin 5 → Space) → ℝ :=
  surface 16 8 ![9, 4, 1, 1, 1]

noncomputable def quantity : ℝ :=
  sInf (energyAt '' {R | Function.Injective R})

def Claim (bound : ℝ) : Prop :=
  bound ≤ quantity
```

## Numerical facts

These assertions were checked in ball arithmetic. The proof assumes them, as the proposition `Facts` about exact real numbers, with their definitions in the namespace `Numerics`. A body of `...` stands for an array in the certificate.

```python
bits = 192
def n() -> Nat: ...
def L(i:Nat) -> Real: ...
def p(i:Nat,j:Nat) -> Real: ...
def XX(i:Nat,R:Real,t:Real,u:Real,v:Real,x:Real) -> Real:
    d=p(i,2)+x
    f=p(i,0)*d+p(i,1)
    return (x*x-1)*(-p(i,1)-f*f)+2*x*f*d+d*d*(-16*R*x-p(i,7)-p(i,8)*t+(x*x-t)*((51.727*(2*L(i)*R-L(i)*L(i))+63*R/16)/2+15*R*(u-v*x)))
def YY(i:Nat,R:Real,y:Real) -> Real:
    g=p(i,3)+p(i,4)*y+p(i,5)*y*y
    return (1-y*y)*(p(i,4)+2*p(i,5)*y-g*g)-2*y*g+2*R*y+p(i,7)+p(i,8)*y*y
def U(i:Nat,R:Real,t:Real,z:Real) -> Real:
    return XX(i,R,t,p(i,6),p(i,6)**2,1+(2/p(i,6)-1)*z/240)
def V(i:Nat,R:Real,t:Real,z:Real) -> Real:
    return XX(i,R,t,-p(i,6),0,2/p(i,6)+z)
def W(i:Nat,R:Real,z:Real) -> Real:
    return YY(i,R,-1+z/120)
assert L(0)<=0.041 and 16<=L(n())
assert all(0<p(i,2) and 0<p(i,6) and 1<2/p(i,6) for i in range(n()))
assert all(0 <= 0 + 10 * U(i,L(i+e),real(t),6*real(k)+0) and 0 <= 0 - 87 * U(i,L(i+e),real(t),6*real(k)+0) + 360 * U(i,L(i+e),real(t),6*real(k)+1) - 450 * U(i,L(i+e),real(t),6*real(k)+2) + 400 * U(i,L(i+e),real(t),6*real(k)+3) - 225 * U(i,L(i+e),real(t),6*real(k)+4) + 72 * U(i,L(i+e),real(t),6*real(k)+5) - 10 * U(i,L(i+e),real(t),6*real(k)+6) and 0 <= 0 + 227 * U(i,L(i+e),real(t),6*real(k)+0) - 1332 * U(i,L(i+e),real(t),6*real(k)+1) + 3015 * U(i,L(i+e),real(t),6*real(k)+2) - 3080 * U(i,L(i+e),real(t),6*real(k)+3) + 1845 * U(i,L(i+e),real(t),6*real(k)+4) - 612 * U(i,L(i+e),real(t),6*real(k)+5) + 87 * U(i,L(i+e),real(t),6*real(k)+6) and 0 <= 0 - 227 * U(i,L(i+e),real(t),6*real(k)+0) + 1512 * U(i,L(i+e),real(t),6*real(k)+1) - 4185 * U(i,L(i+e),real(t),6*real(k)+2) + 6000 * U(i,L(i+e),real(t),6*real(k)+3) - 4185 * U(i,L(i+e),real(t),6*real(k)+4) + 1512 * U(i,L(i+e),real(t),6*real(k)+5) - 227 * U(i,L(i+e),real(t),6*real(k)+6) and 0 <= 0 + 87 * U(i,L(i+e),real(t),6*real(k)+0) - 612 * U(i,L(i+e),real(t),6*real(k)+1) + 1845 * U(i,L(i+e),real(t),6*real(k)+2) - 3080 * U(i,L(i+e),real(t),6*real(k)+3) + 3015 * U(i,L(i+e),real(t),6*real(k)+4) - 1332 * U(i,L(i+e),real(t),6*real(k)+5) + 227 * U(i,L(i+e),real(t),6*real(k)+6) and 0 <= 0 - 10 * U(i,L(i+e),real(t),6*real(k)+0) + 72 * U(i,L(i+e),real(t),6*real(k)+1) - 225 * U(i,L(i+e),real(t),6*real(k)+2) + 400 * U(i,L(i+e),real(t),6*real(k)+3) - 450 * U(i,L(i+e),real(t),6*real(k)+4) + 360 * U(i,L(i+e),real(t),6*real(k)+5) - 87 * U(i,L(i+e),real(t),6*real(k)+6) and 0 <= 0 + 10 * U(i,L(i+e),real(t),6*real(k)+6) for i in range(n()) for e in range(2) for t in range(2) for k in range(40))
assert all(0 <= 0 + 720 * V(i,L(i+e),real(t),0) and 0 <= 0 - 1764 * V(i,L(i+e),real(t),0) + 4320 * V(i,L(i+e),real(t),1) - 5400 * V(i,L(i+e),real(t),2) + 4800 * V(i,L(i+e),real(t),3) - 2700 * V(i,L(i+e),real(t),4) + 864 * V(i,L(i+e),real(t),5) - 120 * V(i,L(i+e),real(t),6) and 0 <= 0 + 1624 * V(i,L(i+e),real(t),0) - 6264 * V(i,L(i+e),real(t),1) + 10530 * V(i,L(i+e),real(t),2) - 10160 * V(i,L(i+e),real(t),3) + 5940 * V(i,L(i+e),real(t),4) - 1944 * V(i,L(i+e),real(t),5) + 274 * V(i,L(i+e),real(t),6) and 0 <= 0 - 735 * V(i,L(i+e),real(t),0) + 3480 * V(i,L(i+e),real(t),1) - 6915 * V(i,L(i+e),real(t),2) + 7440 * V(i,L(i+e),real(t),3) - 4605 * V(i,L(i+e),real(t),4) + 1560 * V(i,L(i+e),real(t),5) - 225 * V(i,L(i+e),real(t),6) and 0 <= 0 + 175 * V(i,L(i+e),real(t),0) - 930 * V(i,L(i+e),real(t),1) + 2055 * V(i,L(i+e),real(t),2) - 2420 * V(i,L(i+e),real(t),3) + 1605 * V(i,L(i+e),real(t),4) - 570 * V(i,L(i+e),real(t),5) + 85 * V(i,L(i+e),real(t),6) for i in range(n()) for e in range(2) for t in range(2))
assert all(0 <= 0 + 10 * W(i,L(i+e),6*real(k)+0) and 0 <= 0 - 87 * W(i,L(i+e),6*real(k)+0) + 360 * W(i,L(i+e),6*real(k)+1) - 450 * W(i,L(i+e),6*real(k)+2) + 400 * W(i,L(i+e),6*real(k)+3) - 225 * W(i,L(i+e),6*real(k)+4) + 72 * W(i,L(i+e),6*real(k)+5) - 10 * W(i,L(i+e),6*real(k)+6) and 0 <= 0 + 227 * W(i,L(i+e),6*real(k)+0) - 1332 * W(i,L(i+e),6*real(k)+1) + 3015 * W(i,L(i+e),6*real(k)+2) - 3080 * W(i,L(i+e),6*real(k)+3) + 1845 * W(i,L(i+e),6*real(k)+4) - 612 * W(i,L(i+e),6*real(k)+5) + 87 * W(i,L(i+e),6*real(k)+6) and 0 <= 0 - 227 * W(i,L(i+e),6*real(k)+0) + 1512 * W(i,L(i+e),6*real(k)+1) - 4185 * W(i,L(i+e),6*real(k)+2) + 6000 * W(i,L(i+e),6*real(k)+3) - 4185 * W(i,L(i+e),6*real(k)+4) + 1512 * W(i,L(i+e),6*real(k)+5) - 227 * W(i,L(i+e),6*real(k)+6) and 0 <= 0 + 87 * W(i,L(i+e),6*real(k)+0) - 612 * W(i,L(i+e),6*real(k)+1) + 1845 * W(i,L(i+e),6*real(k)+2) - 3080 * W(i,L(i+e),6*real(k)+3) + 3015 * W(i,L(i+e),6*real(k)+4) - 1332 * W(i,L(i+e),6*real(k)+5) + 227 * W(i,L(i+e),6*real(k)+6) and 0 <= 0 - 10 * W(i,L(i+e),6*real(k)+0) + 72 * W(i,L(i+e),6*real(k)+1) - 225 * W(i,L(i+e),6*real(k)+2) + 400 * W(i,L(i+e),6*real(k)+3) - 450 * W(i,L(i+e),6*real(k)+4) + 360 * W(i,L(i+e),6*real(k)+5) - 87 * W(i,L(i+e),6*real(k)+6) and 0 <= 0 + 10 * W(i,L(i+e),6*real(k)+6) for i in range(n()) for e in range(2) for k in range(40))
```

The certificate's arrays, by value or by size: n = 1192; L: 1193; p: 1192 × 10.

## Proof

Comments that start with `-->` or `/->` are Lean's own output: what is new in the first goal and its hypotheses before the next tactic, apart from very long entries. In them, … is a subterm that hasn't changed since that goal or hypothesis was last shown.

```lean
set_option maxHeartbeats 2000000
noncomputable section
def Po (f:ℝ→ℝ) := ∃ q:Polynomial ℝ, q.natDegree≤6 ∧ ∀ x,f x=q.eval x
lemma cell {f} (h:Po f) (l x:ℝ) (a:0≤x-l) (b:0≤l+6-x) (H:0 ≤ 0 + 10 * f (l+0) ∧ 0 ≤ 0 - 87 * f (l+0) + 360 * f (l+1) - 450 * f (l+2) + 400 * f (l+3) - 225 * f (l+4) + 72 * f (l+5) - 10 * f (l+6) ∧ 0 ≤ 0 + 227 * f (l+0) - 1332 * f (l+1) + 3015 * f (l+2) - 3080 * f (l+3) + 1845 * f (l+4) - 612 * f (l+5) + 87 * f (l+6) ∧ 0 ≤ 0 - 227 * f (l+0) + 1512 * f (l+1) - 4185 * f (l+2) + 6000 * f (l+3) - 4185 * f (l+4) + 1512 * f (l+5) - 227 * f (l+6) ∧ 0 ≤ 0 + 87 * f (l+0) - 612 * f (l+1) + 1845 * f (l+2) - 3080 * f (l+3) + 3015 * f (l+4) - 1332 * f (l+5) + 227 * f (l+6) ∧ 0 ≤ 0 - 10 * f (l+0) + 72 * f (l+1) - 225 * f (l+2) + 400 * f (l+3) - 450 * f (l+4) + 360 * f (l+5) - 87 * f (l+6) ∧ 0 ≤ 0 + 10 * f (l+6)) : 0≤f x := by
 obtain ⟨q,d,e⟩:=h
 --> q : Polynomial ℝ;  d : q.natDegree ≤ 6;  e : ∀ (x : ℝ), f x = Polynomial.eval x q
 obtain ⟨h0,h1,h2,h3,h4,h5,h6⟩:=H
 --> h0 : 0 ≤ 0 + 10 * f (l + 0)
 --> h1 : 0 ≤ 0 - 87 * f (l + 0) + 360 * f (l + 1) - 450 * f (l + 2) + 400 * f (l + 3) - 225 * f (l + 4) + 72 * f (l + 5) - 10 * f (l + 6)
 --> h2 : 0 ≤ 0 + 227 * f (l + 0) - 1332 * f (l + 1) + 3015 * f (l + 2) - 3080 * f (l + 3) + 1845 * f (l + 4) - 612 * f (l + 5) + 87 * f (l + 6)
 --> h3 : 0 ≤ 0 - 227 * f (l + 0) + 1512 * f (l + 1) - 4185 * f (l + 2) + 6000 * f (l + 3) - 4185 * f (l + 4) + 1512 * f (l + 5) - 227 * f (l + 6)
 --> h4 : 0 ≤ 0 + 87 * f (l + 0) - 612 * f (l + 1) + 1845 * f (l + 2) - 3080 * f (l + 3) + 3015 * f (l + 4) - 1332 * f (l + 5) + 227 * f (l + 6)
 --> h5 : 0 ≤ 0 - 10 * f (l + 0) + 72 * f (l + 1) - 225 * f (l + 2) + 400 * f (l + 3) - 450 * f (l + 4) + 360 * f (l + 5) - 87 * f (l + 6)
 --> h6 : 0 ≤ 0 + 10 * f (l + 6)
 replace h0:=mul_nonneg h0 (mul_nonneg (pow_nonneg a 0) (pow_nonneg b 6))
 --> h0 : 0 ≤ (0 + 10 * f (l + 0)) * ((x - l) ^ 0 * (l + 6 - x) ^ 6)
 replace h1:=mul_nonneg h1 (mul_nonneg (pow_nonneg a 1) (pow_nonneg b 5))
 --> h1 : 0 ≤ (… - 10 * f (l + 6)) * ((x - l) ^ 1 * (l + 6 - x) ^ 5)
 replace h2:=mul_nonneg h2 (mul_nonneg (pow_nonneg a 2) (pow_nonneg b 4))
 --> h2 : 0 ≤ (… + 87 * f (l + 6)) * ((x - l) ^ 2 * (l + 6 - x) ^ 4)
 replace h3:=mul_nonneg h3 (mul_nonneg (pow_nonneg a 3) (pow_nonneg b 3))
 --> h3 : 0 ≤ (… - 227 * f (l + 6)) * ((x - l) ^ 3 * (l + 6 - x) ^ 3)
 replace h4:=mul_nonneg h4 (mul_nonneg (pow_nonneg a 4) (pow_nonneg b 2))
 --> h4 : 0 ≤ (… + 227 * f (l + 6)) * ((x - l) ^ 4 * (l + 6 - x) ^ 2)
 replace h5:=mul_nonneg h5 (mul_nonneg (pow_nonneg a 5) (pow_nonneg b 1))
 --> h5 : 0 ≤ (… - 87 * f (l + 6)) * ((x - l) ^ 5 * (l + 6 - x) ^ 1)
 replace h6:=mul_nonneg h6 (mul_nonneg (pow_nonneg a 6) (pow_nonneg b 0))
 --> h6 : 0 ≤ (0 + 10 * f (l + 6)) * ((x - l) ^ 6 * (l + 6 - x) ^ 0)
 simp only [e,Polynomial.eval_eq_sum_range' (Nat.lt_succ_of_le d),Finset.sum_range_succ,Finset.sum_range_zero] at h0 h1 h2 h3 h4 h5 h6 ⊢
 --> h0 : 0 ≤ (0 + 10 * (0 + q.coeff 0 * (l + 0) ^ 0 + q.coeff 1 * (l + 0) ^ 1 + q.coeff 2 * (l + 0) ^ 2 + q.coeff 3 * (l + 0) ^ 3 + q.coeff 4 * (l + 0) ^ 4 + q.coeff 5 * (l + 0) ^ 5 + q.coeff 6 * (l + 0) ^ 6)) * ((x - l) ^ 0 * (l + 6 - x) ^ 6)
 --> h6 : 0 ≤ (0 + 10 * (0 + q.coeff 0 * (l + 6) ^ 0 + q.coeff 1 * (l + 6) ^ 1 + q.coeff 2 * (l + 6) ^ 2 + q.coeff 3 * (l + 6) ^ 3 + q.coeff 4 * (l + 6) ^ 4 + q.coeff 5 * (l + 6) ^ 5 + q.coeff 6 * (l + 6) ^ 6)) * ((x - l) ^ 6 * (l + 6 - x) ^ 0)
 --> ⊢ 0 ≤ 0 + q.coeff 0 * x ^ 0 + q.coeff 1 * x ^ 1 + q.coeff 2 * x ^ 2 + q.coeff 3 * x ^ 3 + q.coeff 4 * x ^ 4 + q.coeff 5 * x ^ 5 + q.coeff 6 * x ^ 6
 linear_combination (h0+h1+h2+h3+h4+h5+h6)/466560
lemma tailp {f} (h:Po f) (x:ℝ) (a:0≤x) (H:0 ≤ 0 + 720 * f 0 ∧ 0 ≤ 0 - 1764 * f 0 + 4320 * f 1 - 5400 * f 2 + 4800 * f 3 - 2700 * f 4 + 864 * f 5 - 120 * f 6 ∧ 0 ≤ 0 + 1624 * f 0 - 6264 * f 1 + 10530 * f 2 - 10160 * f 3 + 5940 * f 4 - 1944 * f 5 + 274 * f 6 ∧ 0 ≤ 0 - 735 * f 0 + 3480 * f 1 - 6915 * f 2 + 7440 * f 3 - 4605 * f 4 + 1560 * f 5 - 225 * f 6 ∧ 0 ≤ 0 + 175 * f 0 - 930 * f 1 + 2055 * f 2 - 2420 * f 3 + 1605 * f 4 - 570 * f 5 + 85 * f 6 ∧ 0 ≤ 0 - 21 * f 0 + 120 * f 1 - 285 * f 2 + 360 * f 3 - 255 * f 4 + 96 * f 5 - 15 * f 6 ∧ 0 ≤ 0 + 1 * f 0 - 6 * f 1 + 15 * f 2 - 20 * f 3 + 15 * f 4 - 6 * f 5 + 1 * f 6) : 0≤f x := by
 obtain ⟨q,d,e⟩:=h
 --> q : Polynomial ℝ;  d : q.natDegree ≤ 6;  e : ∀ (x : ℝ), f x = Polynomial.eval x q
 obtain ⟨h0,h1,h2,h3,h4,h5,h6⟩:=H
 --> h0 : 0 ≤ 0 + 720 * f 0
 --> h1 : 0 ≤ 0 - 1764 * f 0 + 4320 * f 1 - 5400 * f 2 + 4800 * f 3 - 2700 * f 4 + 864 * f 5 - 120 * f 6
 --> h2 : 0 ≤ 0 + 1624 * f 0 - 6264 * f 1 + 10530 * f 2 - 10160 * f 3 + 5940 * f 4 - 1944 * f 5 + 274 * f 6
 --> h3 : 0 ≤ 0 - 735 * f 0 + 3480 * f 1 - 6915 * f 2 + 7440 * f 3 - 4605 * f 4 + 1560 * f 5 - 225 * f 6
 --> h4 : 0 ≤ 0 + 175 * f 0 - 930 * f 1 + 2055 * f 2 - 2420 * f 3 + 1605 * f 4 - 570 * f 5 + 85 * f 6
 --> h5 : 0 ≤ 0 - 21 * f 0 + 120 * f 1 - 285 * f 2 + 360 * f 3 - 255 * f 4 + 96 * f 5 - 15 * f 6
 --> h6 : 0 ≤ 0 + 1 * f 0 - 6 * f 1 + 15 * f 2 - 20 * f 3 + 15 * f 4 - 6 * f 5 + 1 * f 6
 replace h0:=mul_nonneg h0 (pow_nonneg a 0)
 --> h0 : 0 ≤ (0 + 720 * f 0) * x ^ 0
 replace h1:=mul_nonneg h1 (pow_nonneg a 1)
 --> h1 : 0 ≤ (0 - 1764 * f 0 + 4320 * f 1 - 5400 * f 2 + 4800 * f 3 - 2700 * f 4 + 864 * f 5 - 120 * f 6) * x ^ 1
 replace h2:=mul_nonneg h2 (pow_nonneg a 2)
 --> h2 : 0 ≤ (0 + 1624 * f 0 - 6264 * f 1 + 10530 * f 2 - 10160 * f 3 + 5940 * f 4 - 1944 * f 5 + 274 * f 6) * x ^ 2
 replace h3:=mul_nonneg h3 (pow_nonneg a 3)
 --> h3 : 0 ≤ (0 - 735 * f 0 + 3480 * f 1 - 6915 * f 2 + 7440 * f 3 - 4605 * f 4 + 1560 * f 5 - 225 * f 6) * x ^ 3
 replace h4:=mul_nonneg h4 (pow_nonneg a 4)
 --> h4 : 0 ≤ (0 + 175 * f 0 - 930 * f 1 + 2055 * f 2 - 2420 * f 3 + 1605 * f 4 - 570 * f 5 + 85 * f 6) * x ^ 4
 replace h5:=mul_nonneg h5 (pow_nonneg a 5)
 --> h5 : 0 ≤ (0 - 21 * f 0 + 120 * f 1 - 285 * f 2 + 360 * f 3 - 255 * f 4 + 96 * f 5 - 15 * f 6) * x ^ 5
 replace h6:=mul_nonneg h6 (pow_nonneg a 6)
 --> h6 : 0 ≤ (0 + 1 * f 0 - 6 * f 1 + 15 * f 2 - 20 * f 3 + 15 * f 4 - 6 * f 5 + 1 * f 6) * x ^ 6
 simp only [e,Polynomial.eval_eq_sum_range' (Nat.lt_succ_of_le d),Finset.sum_range_succ,Finset.sum_range_zero] at h0 h1 h2 h3 h4 h5 h6 ⊢
 --> h0 : 0 ≤ (0 + 720 * (0 + q.coeff 0 * 0 ^ 0 + q.coeff 1 * 0 ^ 1 + q.coeff 2 * 0 ^ 2 + q.coeff 3 * 0 ^ 3 + q.coeff 4 * 0 ^ 4 + q.coeff 5 * 0 ^ 5 + q.coeff 6 * 0 ^ 6)) * x ^ 0
 --> ⊢ 0 ≤ 0 + q.coeff 0 * x ^ 0 + q.coeff 1 * x ^ 1 + q.coeff 2 * x ^ 2 + q.coeff 3 * x ^ 3 + q.coeff 4 * x ^ 4 + q.coeff 5 * x ^ 5 + q.coeff 6 * x ^ 6
 linear_combination (h0+h1+h2+h3+h4+h5+h6)/720
open Numerics Filter Topology
section
open Polynomial
lemma px (i R t u v a b) : Po fun z=>XX i R t u v (a+b*z) := by
 let x:ℝ[X]:=C a+C b*X
 let d:=C (p i 2)+x
 let f:=C (p i 0)*d+C (p i 1)
 refine ⟨(x*x-1)*(-C (p i 1)-f*f)+2*x*f*d+d*d*(C (-16*R)*x-C (p i 7+p i 8*t)+(x*x-C t)*(C ((51.727*(2*L i*R-L i*L i)+63*R/16)/2)+C (15*R)*(C u-C v*x))),?_,fun z=>?_⟩
 --> ⊢ ((x * x - 1) * (-C (p i 1) - f * f) + 2 * x * f * d + d * d * (C (-16 * R) * x - C (p i 7 + p i 8 * t) + (x * x - C t) * (C ((51.727 * (2 * L i * R - L i * L i) + 63 * R / 16) / 2) + C (15 * R) * (C u - C v * x)))).natDegree ≤ 6
 · dsimp only [f,d,x]; compute_degree; /-> ⊢ 5 ≤ 6 -/ norm_num
 --> z : ℝ
 --> ⊢ (fun z => XX i R t u v (a + b * z)) z = eval z ((x * x - 1) * (-C (p i 1) - f * f) + 2 * x * f * d + d * d * (C (-16 * R) * x - C (p i 7 + p i 8 * t) + (x * x - C t) * (C ((51.727 * (2 * L i * R - L i * L i) + 63 * R / 16) / 2) + C (15 * R) * (C u - C v * x))))
 · simp only [f,d,x,XX,eval_add,eval_sub,eval_mul,eval_neg,eval_C,eval_X,eval_one,eval_ofNat]; ring
lemma py (i R) : Po (W i R) := by
 let y:ℝ[X]:=C (-1)+C (1/120)*X
 let g:=C (p i 3)+C (p i 4)*y+C (p i 5)*y*y
 refine ⟨(1-y*y)*(C (p i 4)+2*C (p i 5)*y-g*g)-2*y*g+2*C R*y+C (p i 7)+C (p i 8)*y*y,?_,fun z=>?_⟩
 --> ⊢ ((1 - y * y) * (C (p i 4) + 2 * C (p i 5) * y - g * g) - 2 * y * g + 2 * C R * y + C (p i 7) + C (p i 8) * y * y).natDegree ≤ 6
 · dsimp only [g,y]; compute_degree
 --> z : ℝ
 --> ⊢ W i R z = eval z ((1 - y * y) * (C (p i 4) + 2 * C (p i 5) * y - g * g) - 2 * y * g + 2 * C R * y + C (p i 7) + C (p i 8) * y * y)
 · simp only [g,y,W,YY,eval_add,eval_sub,eval_mul,eval_C,eval_X,eval_one,eval_ofNat]; ring
end
lemma cover (l:ℕ→ℝ) (x:ℝ) (a:l 0≤x) (n:ℕ) (b:x≤l (n+1)) : ∃i<n+1,l i≤x ∧ x≤l (i+1) := by
 induction n with
 | zero => exact ⟨0,by simp,a,b⟩
 | succ n ih =>
  rcases le_total x (l (n+1)) with h|h
  · obtain ⟨i,c,d⟩:=ih h; exact ⟨i,by omega,d⟩
  · exact ⟨n+1,by omega,h,b⟩
lemma cov (x:ℝ) (a:0≤x) (b:x≤240) : ∃k:ℕ,k<40 ∧ 0≤x-6*k ∧ 0≤6*k+6-x := by
 obtain ⟨k,h,c,d⟩:=cover (fun k=>6*k) x (by simpa) 39 (by norm_num;/-> ⊢ x ≤ 240 -/ exact b)
 --> k : ℕ;  h : k < 39 + 1;  c : 6 * ↑k ≤ x;  d : x ≤ 6 * ↑(k + 1)
 push_cast at d
 --> d : x ≤ 6 * (↑k + 1)
 exact ⟨k,h,by linarith,by linarith⟩
lemma aff (f:ℝ→ℝ) {a b x:ℝ} (h:a≤x) (k:x≤b) (u:0≤f a) (v:0≤f b) (e:∀x,f x=f 0+x*(f 1-f 0)) : 0≤f x := by
 rw [e] at u v ⊢
 --> u : 0 ≤ f 0 + a * (f 1 - f 0);  v : 0 ≤ f 0 + b * (f 1 - f 0)  ⊢ 0 ≤ f 0 + x * (f 1 - f 0)
 rcases le_total 0 (f 1-f 0) with z|z <;> nlinarith
def ww (c x:ℝ) := max (c-c^2*x) (-c)
lemma cert (H:Facts) (i) (hi:i<n) (e) (he:e<2) :
 (∀y,-1≤y→y≤1→0≤YY i (L (i+e)) y) ∧ ∀t:ℕ,t<2→∀x,1≤x→0≤XX i (L (i+e)) t (ww (p i 6) x) 0 x := by
 obtain ⟨-,h,hu,hv,hw,-⟩:=H
 --> h : ∀ i < n, 0 < p i 2 ∧ 0 < p i 6 ∧ 1 < 2 / p i 6
 obtain ⟨-,c,d⟩:=h i (by simpa using hi)
 --> c : 0 < p i 6;  d : 1 < 2 / p i 6
 constructor
 --> ⊢ ∀ (y : ℝ), -1 ≤ y → y ≤ 1 → 0 ≤ YY i (L (i + e)) y
 · intro y a b
   --> y : ℝ;  a : -1 ≤ y;  b : y ≤ 1
   obtain ⟨k,hk,a,b⟩:=cov (120*(y+1)) (by linarith) (by linarith)
   --> k : ℕ;  hk : k < 40;  a : 0 ≤ 120 * (y + 1) - 6 * ↑k;  b : 0 ≤ 6 * ↑k + 6 - 120 * (y + 1)
   have:=cell (py i (L (i+e))) _ _ a b (by simpa using hw i (by simpa using hi) e (by simpa using he) k (by simpa using hk))
   --> this : 0 ≤ W i (L (i + e)) (120 * (y + 1))
   simpa [W] using this
 --> ⊢ ∀ t < 2, ∀ (x : ℝ), 1 ≤ x → 0 ≤ XX i (L (i + e)) (↑t) (ww (p i 6) x) 0 x
 intro t ht x hx
 --> t : ℕ;  ht : t < 2;  x : ℝ;  hx : 1 ≤ x
 have cc:p i 6^2*(2/p i 6)=2*p i 6:=by field_simp
 rcases le_total x (2/p i 6) with l|l
 --> l : x ≤ 2 / p i 6
 · have d:=sub_pos.2 d
   --> d : 0 < 2 / p i 6 - 1
   obtain ⟨k,hk,a,b⟩:=cov (240*(x-1)/(2/p i 6-1)) (div_nonneg (by linarith) d.le) (by rw [div_le_iff₀ d];/-> ⊢ 240 * (x - 1) ≤ 240 * (2 / p i 6 - 1) -/ linarith)
   --> k : ℕ;  hk : k < 40;  a : 0 ≤ 240 * (x - 1) / (2 / p i 6 - 1) - 6 * ↑k
   --> b : 0 ≤ 6 * ↑k + 6 - 240 * (x - 1) / (2 / p i 6 - 1)
   have P:Po (U i (L (i+e)) t):=by
    convert px i (L (i+e)) t (p i 6) (p i 6^2) 1 ((2/p i 6-1)/240) using 2
    --> ⊢ U i (L (i + e)) (↑t) x✝ = XX i (L (i + e)) (↑t) (p i 6) (p i 6 ^ 2) (1 + (2 / p i 6 - 1) / 240 * x✝)
    unfold U;congr 1;/-> ⊢ 1 + (2 / p i 6 - 1) * x✝ / 240 = 1 + (2 / p i 6 - 1) / 240 * x✝ -/ ring
   have:=cell P _ _ a b (by simpa using hu i (by simpa using hi) e (by simpa using he) t (by simpa using ht) k (by simpa using hk))
   --> this : 0 ≤ U i (L (i + e)) (↑t) (240 * (x - 1) / (2 / p i 6 - 1))
   simp only [U,mul_div_cancel₀ _ d.ne'] at this
   --> this : 0 ≤ XX i (L (i + e)) (↑t) (p i 6) (p i 6 ^ 2) (1 + 240 * (x - 1) / 240)
   rw [ww,max_eq_left (by nlinarith [sq_nonneg (p i 6)])]
   --> ⊢ 0 ≤ XX i (L (i + e)) (↑t) (p i 6 - p i 6 ^ 2 * x) 0 x
   simp only [XX] at this ⊢;/-> ⊢ 0 ≤ (x * x - 1) * (-p i 1 - (p i 0 * (p i 2 + x) + p i 1) * (p i 0 * (p i 2 + x) + p i 1)) + 2 * x * (p i 0 * (p i 2 + x) + p i 1) * (p i 2 + x) + (p i 2 + x) * (p i 2 + x) * (-16 * L (i + e) * x - p i 7 - p i 8 * ↑t + (x * x - ↑t) * ((51.727 * (2 * L i * L (i + e) - L i * L i) + 63 * L (i + e) / 16) / 2 + 15 * L (i + e) * (p i 6 - p i 6 ^ 2 * x - 0 * x))) -/ linear_combination this
 --> l : 2 / p i 6 ≤ x
 · have P:Po (V i (L (i+e)) t):=by
    unfold V
    --> ⊢ Po fun z => XX i (L (i + e)) (↑t) (-p i 6) 0 (2 / p i 6 + z)
    simpa using px i (L (i+e)) t (-p i 6) 0 (2/p i 6) 1
   have:=tailp P _ (sub_nonneg.2 l) (by
    obtain ⟨a0,a1,a2,a3,a4⟩:=hv i hi e he t ht
    --> a0 : 0 ≤ 0 + 720 * V i (L (i + e)) (↑t) 0
    --> a1 : 0 ≤ 0 - 1764 * V i (L (i + e)) (↑t) 0 + 4320 * V i (L (i + e)) (↑t) 1 - 5400 * V i (L (i + e)) (↑t) 2 + 4800 * V i (L (i + e)) (↑t) 3 - 2700 * V i (L (i + e)) (↑t) 4 + 864 * V i (L (i + e)) (↑t) 5 - 120 * V i (L (i + e)) (↑t) 6
    --> a2 : 0 ≤ 0 + 1624 * V i (L (i + e)) (↑t) 0 - 6264 * V i (L (i + e)) (↑t) 1 + 10530 * V i (L (i + e)) (↑t) 2 - 10160 * V i (L (i + e)) (↑t) 3 + 5940 * V i (L (i + e)) (↑t) 4 - 1944 * V i (L (i + e)) (↑t) 5 + 274 * V i (L (i + e)) (↑t) 6
    --> a3 : 0 ≤ 0 - 735 * V i (L (i + e)) (↑t) 0 + 3480 * V i (L (i + e)) (↑t) 1 - 6915 * V i (L (i + e)) (↑t) 2 + 7440 * V i (L (i + e)) (↑t) 3 - 4605 * V i (L (i + e)) (↑t) 4 + 1560 * V i (L (i + e)) (↑t) 5 - 225 * V i (L (i + e)) (↑t) 6
    --> a4 : 0 ≤ 0 + 175 * V i (L (i + e)) (↑t) 0 - 930 * V i (L (i + e)) (↑t) 1 + 2055 * V i (L (i + e)) (↑t) 2 - 2420 * V i (L (i + e)) (↑t) 3 + 1605 * V i (L (i + e)) (↑t) 4 - 570 * V i (L (i + e)) (↑t) 5 + 85 * V i (L (i + e)) (↑t) 6
    --> ⊢ (long)
    refine ⟨a0,a1,a2,a3,a4,?_,?_⟩ <;> apply le_of_eq <;> simp only [V,XX] <;> ring)
   --> this : 0 ≤ V i (L (i + e)) (↑t) (x - 2 / p i 6)
   rw [ww,max_eq_right (by nlinarith [sq_nonneg (p i 6)])]
   --> ⊢ 0 ≤ XX i (L (i + e)) (↑t) (-p i 6) 0 x
   simpa [V] using this
def EE (R c x y f g f' g':ℝ) := (x^2-R^2)*(f'-f^2)+2*x*f-16*x+(R^2-y^2)*(g'-g^2)-2*y*g+2*y+(x^2-y^2)/2*(51.727+63/16/R+30*ww c x)
lemma fields (H:Facts) (R:ℝ) (r:0<R) : ∃ (F G:ℝ→ℝ) (c:ℝ),ContDiff ℝ 1 F ∧ ContDiff ℝ 1 G ∧ 0≤c ∧ ∀x y,R≤x→ -R≤y→y≤R→0≤EE R c x y (F x) (G y) (deriv F x) (deriv G y) := by
 rcases le_total R 0.041 with s|s
 --> s : R ≤ 41e-3
 · refine ⟨fun _=>8,fun _=>1,0,by fun_prop,by fun_prop,le_rfl,fun x y a b c=>?_⟩
   --> x y : ℝ;  a : R ≤ x;  b : -R ≤ y;  c : y ≤ R
   --> ⊢ 0 ≤ EE R 0 x y ((fun x => 8) x) ((fun x => 1) y) (deriv (fun x => 8) x) (deriv (fun x => 1) y)
   have h:90≤63/16/R:=by rw [le_div_iff₀ r];/-> ⊢ 90 * R ≤ 63 / 16 -/ linarith
   have u:R^2≤x^2:=by nlinarith
   have v:y^2≤R^2:=by nlinarith
   simp [EE,ww];/-> ⊢ 0 ≤ -((x ^ 2 - R ^ 2) * 8 ^ 2) + 2 * x * 8 - 16 * x + (y ^ 2 - R ^ 2) + (x ^ 2 - y ^ 2) / 2 * (51.727 + 63 / 16 / R) -/ nlinarith
 --> s : 41e-3 ≤ R
 rcases le_or_gt 16 R with l|l
 --> l : 16 ≤ R
 · refine ⟨fun _=>4.5,fun y=>1-3.5/R*y,0,by fun_prop,by fun_prop,le_rfl,fun x y a b c=>?_⟩
   --> x y : ℝ;  a : R ≤ x;  b : -R ≤ y;  c : y ≤ R
   --> ⊢ 0 ≤ EE R 0 x y ((fun x => 4.5) x) ((fun y => 1 - 3.5 / R * y) y) (deriv (fun x => 4.5) x) (deriv (fun y => 1 - 3.5 / R * y) y)
   rw [(((hasDerivAt_id' y).const_mul (3.5/R)).const_sub 1).deriv]
   --> ⊢ 0 ≤ EE R 0 x y ((fun x => 4.5) x) ((fun y => 1 - 3.5 / R * y) y) (deriv (fun x => 4.5) x) (-(3.5 / R * 1))
   obtain ⟨y,rfl⟩:∃z,y=R*z:=⟨y/R,by field_simp⟩
   --> ⊢ 0 ≤ EE R 0 x (R * y) ((fun x => 4.5) x) ((fun y => 1 - 3.5 / R * y) (R * y)) (deriv (fun x => 4.5) x) (-(3.5 / R * 1))
   have b:-1≤y:=by nlinarith
   have c:y≤1:=by nlinarith
   have v:0≤1-y^2:=by nlinarith
   have u:0≤x^2-R^2:=by nlinarith
   have e:3.5/R*(R*y)=3.5*y:=by field_simp
   have e2:R^2*(3.5/R)=3.5*R:=by field_simp
   have g:0.7≤51.727/2-(1-3.5*y)^2:=by nlinarith
   have g:0≤R*(51.727/2-(1-3.5*y)^2)-10.5:=by nlinarith
   have h:0≤(x^2-R^2+R^2*(1-y^2))*(63/16/R):=by positivity
   have k:0≤(x-R)*((x+R)*(51.727/2-20.25)-7):=mul_nonneg (by linarith) (by linarith)
   simp only [EE,e,deriv_const,show ww 0 x=0 by simp [ww]]
   --> ⊢ 0 ≤ (x ^ 2 - R ^ 2) * (0 - 4.5 ^ 2) + 2 * x * 4.5 - 16 * x + (R ^ 2 - (R * y) ^ 2) * (-(3.5 / R * 1) - (1 - 3.5 * y) ^ 2) - 2 * (R * y) * (1 - 3.5 * y) + 2 * (R * y) + (x ^ 2 - (R * y) ^ 2) / 2 * (51.727 + 63 / 16 / R + 30 * 0)
   linear_combination h/2+k+mul_nonneg (mul_nonneg r.le v) g+(1-y^2)*e2
 --> l : R < 16
 obtain ⟨l0,ln⟩:=H.1
 --> l0 : L 0 ≤ 41e-3;  ln : 16 ≤ L n
 obtain ⟨m,hm⟩:=Nat.exists_eq_add_one_of_ne_zero (n:=n) (by intro h;rw [h] at ln;/-> ln : 16 ≤ L 0;  h : n = 0  ⊢ False -/ linarith)
 --> m : ℕ;  hm : n = m + 1
 obtain ⟨i,hi,a,b⟩:=cover L R (by linarith) m (by rw [←hm];/-> ⊢ R ≤ L n -/ linarith)
 --> i : ℕ;  hi : i < m + 1;  a : L i ≤ R;  b : R ≤ L (i + 1)
 rw [←hm] at hi
 --> hi : i < n
 obtain ⟨d,c,-⟩:=H.2.1 i (by simpa using hi)
 --> d : 0 < p i 2;  c : 0 < p i 6
 have nz (x:ℝ):p i 2+x*Real.smoothTransition x≠0:=by
  rcases le_total x 0 with h|h
  --> h : x ≤ 0
  · simp [Real.smoothTransition.zero_of_nonpos h,d.ne']
  --> h : 0 ≤ x
  · have:=Real.smoothTransition.nonneg x;/-> this : 0 ≤ x.smoothTransition -/ positivity
 have sm:ContDiff ℝ 1 Real.smoothTransition:=Real.smoothTransition.contDiff (n:=1)
 let F:=fun x=>(p i 0+p i 1/(p i 2+x/R*Real.smoothTransition (x/R)))/R
 have cf:ContDiff ℝ 1 F:=(contDiff_const.add (contDiff_const.div (by fun_prop) fun x=>nz (x/R))).div_const R
 have ef (x) (h:R≤x):F x=(p i 0+p i 1/(p i 2+x/R))/R:=by
  simp [F,Real.smoothTransition.one_of_one_le ((one_le_div r).2 h)]
 refine ⟨F,fun y=>(p i 3+p i 4*(y/R)+p i 5*(y/R)^2)/R,p i 6/R,cf,by fun_prop,by positivity,fun x y hx h1 h2=>?_⟩
 --> x y : ℝ;  hx : R ≤ x;  h1 : -R ≤ y;  h2 : y ≤ R
 --> ⊢ 0 ≤ EE R (p i 6 / R) x y (F x) ((fun y => (p i 3 + p i 4 * (y / R) + p i 5 * (y / R) ^ 2) / R) y) (deriv F x) (deriv (fun y => (p i 3 + p i 4 * (y / R) + p i 5 * (y / R) ^ 2) / R) y)
 have xp:=r.trans_le hx
 --> xp : 0 < x
 have df:=(((hasDerivAt_const x (p i 1)).fun_div (((hasDerivAt_id' x).div_const R).const_add (p i 2)) (by positivity)).const_add (p i 0)).div_const R
 --> df : HasDerivAt (fun x => (p i 0 + p i 1 / (p i 2 + x / R)) / R) ((0 * (p i 2 + x / R) - p i 1 * (1 / R)) / (p i 2 + x / R) ^ 2 / R) x
 have df:=(uniqueDiffOn_Ici R x hx).eq_deriv _ (cf.differentiable_one x).hasDerivAt.hasDerivWithinAt (df.hasDerivWithinAt.congr ef (ef x hx))
 --> df : deriv F x = (0 * (p i 2 + x / R) - p i 1 * (1 / R)) / (p i 2 + x / R) ^ 2 / R
 have dy:=(hasDerivAt_id' y).div_const R
 --> dy : HasDerivAt (fun x => x / R) (1 / R) y
 rw [df,ef x hx,((((dy.const_mul (p i 4)).const_add (p i 3)).fun_add ((dy.fun_pow 2).const_mul (p i 5))).div_const R).deriv]
 --> ⊢ 0 ≤ EE R (p i 6 / R) x y ((p i 0 + p i 1 / (p i 2 + x / R)) / R) … ((0 * (p i 2 + x / R) - p i 1 * (1 / R)) / (p i 2 + x / R) ^ 2 / R) ((p i 4 * (1 / R) + p i 5 * (↑2 * (y / R) ^ (2 - 1) * (1 / R))) / R)
 obtain ⟨x,rfl⟩:∃z,x=z*R:=⟨x/R,by field_simp⟩
 --> ⊢ 0 ≤ EE R (p i 6 / R) (x * R) y ((p i 0 + p i 1 / (p i 2 + x * R / R)) / R) … ((0 * (p i 2 + x * R / R) - p i 1 * (1 / R)) / (p i 2 + x * R / R) ^ 2 / R) …
 obtain ⟨y,rfl⟩:∃z,y=z*R:=⟨y/R,by field_simp⟩
 --> ⊢ 0 ≤ EE R (p i 6 / R) (x * R) (y * R) … (… (y * R)) … ((p i 4 * (1 / R) + p i 5 * (↑2 * (y * R / R) ^ (2 - 1) * (1 / R))) / R)
 have x1:1≤x:=by nlinarith only [hx,r]
 have y1:-1≤y:=by nlinarith only [h1,r]
 have y2:y≤1:=by nlinarith only [h2,r]
 have A:=cert H i hi 0 (by simp)
 --> A : (∀ (y : ℝ), -1 ≤ y → y ≤ 1 → 0 ≤ YY i (L (i + 0)) y) ∧ ∀ t < 2, ∀ (x : ℝ), 1 ≤ x → 0 ≤ XX i (L (i + 0)) (↑t) (ww (p i 6) x) 0 x
 have B:=cert H i hi 1 (by simp)
 --> B : (∀ (y : ℝ), -1 ≤ y → y ≤ 1 → 0 ≤ YY i (L (i + 1)) y) ∧ ∀ t < 2, ∀ (x : ℝ), 1 ≤ x → 0 ≤ XX i (L (i + 1)) (↑t) (ww (p i 6) x) 0 x
 have Y:=aff (fun R=>YY i R y) a b (A.1 y y1 y2) (B.1 y y1 y2) (by intro z;simp only [YY];/-> z : ℝ  ⊢ (long) -/ ring)
 --> Y : 0 ≤ YY i R y
 have X (t ht):=aff (fun R=>XX i R (t:ℕ) (ww (p i 6) x) 0 x) a b (A.2 t ht x x1) (B.2 t ht x x1) (by intro z;simp only [XX];/-> t : ℕ;  ht : t < 2;  z : ℝ  ⊢ (long) -/ ring)
 --> X : ∀ t < 2, 0 ≤ XX i R (↑t) (ww (p i 6) x) 0 x
 have Z:=aff (fun t=>XX i R t (ww (p i 6) x) 0 x) (sq_nonneg y) (show y^2≤1 by nlinarith only [y1,y2]) (by simpa using X 0 (by simp)) (by simpa using X 1 (by simp)) (by intro z;simp only [XX];ring)
 --> Z : 0 ≤ XX i R (y ^ 2) (ww (p i 6) x) 0 x
 have q:0≤x^2-y^2:=by nlinarith only [x1,y1,y2]
 have w:ww (p i 6/R) (x*R)=ww (p i 6) x/R:=by
  unfold ww;rw [←max_div_div_right r.le];/-> ⊢ max (p i 6 / R - (p i 6 / R) ^ 2 * (x * R)) (-(p i 6 / R)) = max ((p i 6 - p i 6 ^ 2 * x) / R) (-p i 6 / R) -/ congr 1 <;> field_simp
 have:0≤XX i R (y^2) (ww (p i 6) x) 0 x/(p i 2+x)^2+YY i R y+(x^2-y^2)*51.727/2*(R-L i)^2:=by positivity
 refine this.trans_eq ?_
 --> ⊢ XX i R (y ^ 2) (ww (p i 6) x) 0 x / (p i 2 + x) ^ 2 + YY i R y + (x ^ 2 - y ^ 2) * 51.727 / 2 * (R - L i) ^ 2 = …
 have:p i 2+x≠0:=by positivity
 simp only [EE,w,XX,YY,mul_div_cancel_right₀ _ r.ne']
 norm_num
 field_simp
 ring
abbrev Cf:=Fin 16→Space
instance : (volume:Measure Cf).IsAddHaarMeasure:=Measure.pi.isAddHaarMeasure _
def Nice (f:Cf→Space) := (∀ᵐ x:Cf,f x≠0) ∧ ∀g:Cf→ℝ,Continuous g→HasCompactSupport g→Integrable fun x=>‖f x‖⁻¹*g x
lemma n0 (i) : Nice fun x=>x i := by
 refine ⟨Measure.ae_eval_ne (fun _=>volume) i 0,fun g c s=>?_⟩
 --> g : Cf → ℝ;  c : Continuous g;  s : HasCompactSupport g
 --> ⊢ Integrable (fun x => ‖(fun x => x i) x‖⁻¹ * g x) volume
 have l:LocallyIntegrable (fun x:Space=>‖x‖⁻¹):=by
  apply locallyIntegrable_of_norm_le_rpow (C:=1) (α:=1) <;> first | exact measurable_norm.inv.aestronglyMeasurable | simp [Real.rpow_neg_one]
 have:LocallyIntegrable (fun x:Cf=>‖x i‖⁻¹):=by
  intro x
  --> x : Cf  ⊢ IntegrableAtFilter (fun x => ‖x i‖⁻¹) (𝓝 x) volume
  refine ⟨Set.univ.pi fun j=>Metric.closedBall (x j) 1,set_pi_mem_nhds Set.finite_univ fun j _=>Metric.closedBall_mem_nhds _ one_pos,?_⟩
  --> ⊢ IntegrableOn (fun x => ‖x i‖⁻¹) (Set.univ.pi fun j => Metric.closedBall (x j) 1) volume
  have (j:Fin 16):IsFiniteMeasure (volume.restrict (Metric.closedBall (x j) 1)):=isFiniteMeasure_restrict.2 measure_closedBall_lt_top.ne
  rw [IntegrableOn,volume_pi,Measure.restrict_pi_pi]
  --> ⊢ Integrable (fun x => ‖x i‖⁻¹) (Measure.pi fun i => volume.restrict (Metric.closedBall (x i) 1))
  exact integrable_comp_eval (μ:=fun j=>volume.restrict (Metric.closedBall (x j) 1)) (i:=i) (l.integrableOn_isCompact (isCompact_closedBall _ _))
 exact this.integrable_smul_right_of_hasCompactSupport c s
lemma n1 (i:Fin 16) (a:Space) : Nice fun x=>x i-a := by
 refine ⟨(Measure.ae_eval_ne (fun _=>volume) i a).mono fun x h=>sub_ne_zero.2 h,fun g c s=>?_⟩
 --> g : Cf → ℝ;  c : Continuous g;  s : HasCompactSupport g
 --> ⊢ Integrable (fun x => ‖(fun x => x i - a) x‖⁻¹ * g x) volume
 obtain ⟨v,rfl⟩:∃v:Cf,v i=a:=⟨fun _=>a,rfl⟩
 --> ⊢ Integrable (fun x => ‖(fun x => x i - v i) x‖⁻¹ * g x) volume
 have h:=s.comp_homeomorph (Homeomorph.addRight v)
 --> h : HasCompactSupport (g ∘ ⇑(Homeomorph.addRight v))
 have k:=((n0 i).2 _ (c.comp (Homeomorph.addRight v).continuous) h).comp_sub_right v
 --> k : Integrable (fun t => ‖(fun x => x i) (t - v)‖⁻¹ * (g ∘ ⇑(Homeomorph.addRight v)) (t - v)) volume
 simpa using k
lemma n2 (i j) (h:j≠i) : Nice fun x=>x i-x j := by
 let l:Cf→ₗ[ℝ]Cf:=LinearMap.id-(LinearMap.single ℝ (fun _=>Space) i).comp (LinearMap.proj j)
 have inj:Function.Injective l:=Function.LeftInverse.injective (g:=fun x:Cf=>x+Pi.single i (x j)) (by intro x;/-> x : Cf  ⊢ (fun x => x + Pi.single i (x j)) (l x) = x -/ simp [l,h])
 let e:=(LinearEquiv.ofInjectiveEndo l inj).toContinuousLinearEquiv
 have E (x:Cf):x i-x j=e x i:=by change _=l x i;/-> ⊢ x i - x j = l x i -/ simp [l]
 have m:=Measure.isAddLeftInvariant_eq_smul (volume.map e) (volume:Measure Cf)
 --> m : Measure.map (⇑e) volume = (Measure.map (⇑e) volume).addHaarScalarFactor volume • volume
 simp only [E]
 --> ⊢ Nice fun x => e x i
 refine ⟨ae_of_ae_map (p:=fun x:Cf=>x i≠0) e.continuous.aemeasurable (by rw [m];exact Measure.ae_smul_measure (n0 i).1 _),fun g c s=>?_⟩
 --> g : Cf → ℝ;  c : Continuous g;  s : HasCompactSupport g
 --> ⊢ Integrable (fun x => ‖(fun x => e x i) x‖⁻¹ * g x) volume
 have:Integrable (fun x:Cf=>‖x i‖⁻¹*g (e.symm x)) (volume.map e):=by
  rw [m];/-> ⊢ Integrable (fun x => ‖x i‖⁻¹ * g (e.symm x)) ((Measure.map (⇑e) volume).addHaarScalarFactor volume • volume) -/ exact ((n0 i).2 _ (c.comp e.symm.continuous) (s.comp_homeomorph e.symm.toHomeomorph)).smul_measure_nnreal
 simpa [Function.comp_def] using this.comp_measurable e.continuous.measurable
def rr (e:ℝ) (z:Space):=√(‖z‖^2+e^2)
lemma rle (e z):‖z‖≤rr e z:=Real.le_sqrt_of_sq_le (by nlinarith)
lemma rb (e) (z:Space) (k):z k/rr e z∈Set.Icc (-1:ℝ) 1 := by
 have h:0≤rr e z:=Real.sqrt_nonneg _
 apply abs_le.1
 --> ⊢ |z.ofLp k / rr e z| ≤ 1
 rw [abs_div,abs_of_nonneg h]
 --> ⊢ |z.ofLp k| / rr e z ≤ 1
 exact div_le_one_of_le₀ ((PiLp.norm_apply_le z k).trans (rle e z)) h
def ev (i:Fin 16) (k:Fin 3):Cf:=Pi.single i (EuclideanSpace.single k 1)
lemma dr (e:ℝ) (h:0<e) (x:Cf) (i k) (a:Space) :
 HasDerivAt (fun t:ℝ=>rr e ((x+t•ev i k) i-a)) ((x i-a) k/rr e (x i-a)) 0 ∧ HasDerivAt (fun t:ℝ=>((x+t•ev i k) i-a) k) 1 0 := by
 constructor
 --> ⊢ HasDerivAt (fun t => rr e ((x + t • ev i k) i - a)) ((x i - a).ofLp k / rr e (x i - a)) 0
 · have:=(((((hasDerivAt_id' (0:ℝ)).smul_const (ev i k i)).const_add (x i)).sub_const a).norm_sq.add_const (e^2)).sqrt (by positivity)
   --> this : HasDerivAt (fun y => √(‖x i + y • ev i k i - a‖ ^ 2 + e ^ 2)) (2 * inner ℝ (x i + 0 • ev i k i - a) (1 • ev i k i) / (2 * √(‖x i + 0 • ev i k i - a‖ ^ 2 + e ^ 2))) 0
   refine this.congr_deriv ?_
   --> ⊢ 2 * inner ℝ (x i + 0 • ev i k i - a) (1 • ev i k i) / (2 * √(‖x i + 0 • ev i k i - a‖ ^ 2 + e ^ 2)) = (x i - a).ofLp k / rr e (x i - a)
   simp [ev,rr,EuclideanSpace.inner_single_right,mul_div_mul_left]
 --> ⊢ HasDerivAt (fun t => ((x + t • ev i k) i - a).ofLp k) 1 0
 · simpa [ev] using (hasDerivAt_id (0:ℝ)).const_add (x i k)
def D0 (F G:ℝ→ℝ) (r s u v:ℝ):ℝ×ℝ×ℝ:=
 (deriv F (r+s)*(u+v)^2+deriv G (r-s)*(u-v)^2-(F (r+s)*(u+v)+G (r-s)*(u-v))^2,(F (r+s)+G (r-s))*(1-u^2),(F (r+s)-G (r-s))*(1-v^2))
def DD (F G:ℝ→ℝ) (e:ℝ) (a b:Space) (k:Fin 3):ℝ:=
 let d:=D0 F G (rr e a) (rr e b) (a k/rr e a) (b k/rr e b)
 d.1+d.2.1*(rr e a)⁻¹+d.2.2*(rr e b)⁻¹
def Gd (f:Cf→ℝ):=Integrable f ∧ 0≤∫x,f x
lemma gs {ι} [Fintype ι] {f:ι→Cf→ℝ} (h:∀i,Gd (f i)):Gd fun x=>∑i,f i x:=
 ⟨integrable_finset_sum _ fun i _=>(h i).1,by rw [integral_finset_sum _ fun i _=>(h i).1];/-> ⊢ 0 ≤ ∑ i, ∫ (a : Cf), f i a -/ exact Finset.sum_nonneg fun i _=>(h i).2⟩
lemma gm {f} (h:Gd f) (c:ℝ) (p:0≤c):Gd fun x=>c*f x:=⟨h.1.const_mul c,by rw [integral_const_mul];/-> ⊢ 0 ≤ c * ∫ (a : Cf), f a -/ exact mul_nonneg p h.2⟩
section
variable {ψ:Cf→ℝ} (c:ContDiff ℝ 1 ψ) (s:HasCompactSupport ψ)
include c s
lemma ik (v):Integrable fun x=>fderiv ℝ ψ x v^2:=by
 have:=c.continuous_fderiv one_ne_zero
 --> this : Continuous (fderiv ℝ ψ)
 exact Continuous.integrable_of_hasCompactSupport (by fun_prop) ((s.fderiv_apply ℝ v).comp_left (g:=fun x:ℝ=>x^2) (by simp))
lemma s2:HasCompactSupport fun x=>ψ x^2:=s.comp_left (g:=fun x:ℝ=>x^2) (by simp)
lemma ibp (A D:Cf→ℝ) (v) (a:ContDiff ℝ 1 A) (d:∀x,HasLineDerivAt ℝ A (D x+A x^2) x v): Integrable (fun x=>D x*ψ x^2) ∧ ∫x,D x*ψ x^2≤∫x,fderiv ℝ ψ x v^2:=by
 have e (x):D x=fderiv ℝ A x v-A x^2:=by
  have:=(d x).unique ((a.differentiable_one x).hasFDerivAt.hasLineDerivAt v);/-> this : D x + A x ^ 2 = (fderiv ℝ A x) v -/ linarith
 have ca:=a.continuous_fderiv one_ne_zero
 --> ca : Continuous (fderiv ℝ A)
 have I:Integrable fun x=>D x*ψ x^2:=Continuous.integrable_of_hasCompactSupport (by simp only [e];fun_prop) (s2 c s).mul_left
 let g:=fun x=>A x*ψ x^2
 have cg:ContDiff ℝ 1 g:=a.mul (c.pow 2)
 have sg:HasCompactSupport g:=(s2 c s).mul_left
 have J:Integrable fun x=>fderiv ℝ g x v:=((cg.continuous_fderiv one_ne_zero).clm_apply continuous_const).integrable_of_hasCompactSupport (sg.fderiv_apply ℝ v)
 have z:=integral_mul_fderiv_eq_neg_fderiv_mul_of_integrable (μ:=volume) (f:=fun _:Cf=>(1:ℝ)) (g:=g) (v:=v) (by simp) (by simpa using J) (by simpa using cg.continuous.integrable_of_hasCompactSupport sg) (by simp) (fun x _=>cg.differentiable_one x)
 --> z : ∫ (x : Cf), 1 * (fderiv ℝ g x) v = -∫ (x : Cf), (fderiv ℝ (fun x => 1) x) v * g x
 simp at z
 --> z : ∫ (x : Cf), (fderiv ℝ g x) v = 0
 refine ⟨I,(integral_mono I (J.add (ik c s v)) fun x=>?_).trans_eq (by rw [integral_add' J (ik c s v),z,zero_add])⟩
 --> x : Cf  ⊢ D x * ψ x ^ 2 ≤ ((fun x => (fderiv ℝ g x) v) + fun x => (fderiv ℝ ψ x) v ^ 2) x
 have:=((a.differentiable_one x).hasFDerivAt.fun_mul ((c.differentiable_one x).hasFDerivAt.pow 2)).fderiv
 --> this : fderiv ℝ (fun i => A i * ψ i ^ 2) x = A x • (2 • ψ x ^ (2 - 1)) • fderiv ℝ ψ x + ψ x ^ 2 • fderiv ℝ A x
 simp [g,this,e]
 --> ⊢ ((fderiv ℝ A x) v - A x ^ 2) * ψ x ^ 2 ≤ A x * (2 * ψ x * (fderiv ℝ ψ x) v) + ψ x ^ 2 * (fderiv ℝ A x) v + (fderiv ℝ ψ x) v ^ 2
 nlinarith [sq_nonneg (A x*ψ x+fderiv ℝ ψ x v)]
lemma hardy {F G} (f:ContDiff ℝ 1 F) (g:ContDiff ℝ 1 G) (a b i k):Gd fun x=>fderiv ℝ ψ x (ev i k)^2-DD F G 0 (x i-a) (x i-b) k*ψ x^2:=by
 let u:=fun e (x:Cf)=>DD F G e (x i-a) (x i-b) k*ψ x^2
 have A (e:ℝ) (h:0<e):Integrable (u e) ∧ ∫x,u e x≤∫x,fderiv ℝ ψ x (ev i k)^2:=by
  have nz (z):rr e z≠0:=by unfold rr;/-> ⊢ √(‖z‖ ^ 2 + e ^ 2) ≠ 0 -/ positivity
  have cr (a):ContDiff ℝ 1 fun x:Cf=>rr e (x i-a):=((ContDiff.norm_sq ℝ (by fun_prop)).add contDiff_const).sqrt (by intro x;/-> x : Cf  ⊢ ‖x i - a‖ ^ 2 + e ^ 2 ≠ 0 -/ positivity)
  have cu (a):ContDiff ℝ 1 fun x:Cf=>(x i-a:Space) k/rr e (x i-a):=ContDiff.div (by fun_prop) (cr a) fun _=>nz _
  refine ibp c s _ _ _ (((f.comp ((cr a).add (cr b))).mul ((cu a).add (cu b))).add ((g.comp ((cr a).sub (cr b))).mul ((cu a).sub (cu b)))) fun x=>?_
  --> x : Cf  ⊢ (long)
  obtain ⟨p,p'⟩:=dr e h x i k a
  --> p : HasDerivAt (fun t => rr e ((x + t • ev i k) i - a)) ((x i - a).ofLp k / rr e (x i - a)) 0
  --> p' : HasDerivAt (fun t => ((x + t • ev i k) i - a).ofLp k) 1 0  ⊢ (long)
  obtain ⟨q,q'⟩:=dr e h x i k b
  --> q : HasDerivAt (fun t => rr e ((x + t • ev i k) i - b)) ((x i - b).ofLp k / rr e (x i - b)) 0
  --> q' : HasDerivAt (fun t => ((x + t • ev i k) i - b).ofLp k) 1 0  ⊢ (long)
  have P:=p'.fun_div p (nz _)
  --> P : HasDerivAt (fun y => ((x + y • ev i k) i - a).ofLp k / rr e ((x + y • ev i k) i - a)) ((1 * rr e ((x + 0 • ev i k) i - a) - ((x + 0 • ev i k) i - a).ofLp k * ((x i - a).ofLp k / rr e (x i - a))) / rr e ((x + 0 • ev i k) i - a) ^ 2) 0
  --> ⊢ (long)
  have Q:=q'.fun_div q (nz _)
  --> Q : HasDerivAt (fun y => ((x + y • ev i k) i - b).ofLp k / rr e ((x + y • ev i k) i - b)) ((1 * rr e ((x + 0 • ev i k) i - b) - ((x + 0 • ev i k) i - b).ofLp k * ((x i - b).ofLp k / rr e (x i - b))) / rr e ((x + 0 • ev i k) i - b) ^ 2) 0
  --> ⊢ (long)
  refine HasDerivAt.congr_deriv ((((f.differentiable_one _).hasDerivAt.comp 0 (p.fun_add q)).fun_mul (P.fun_add Q)).fun_add (((g.differentiable_one _).hasDerivAt.comp 0 (p.fun_sub q)).fun_mul (P.fun_sub Q))) ?_
  simp only [DD,D0,Function.comp_def,zero_smul,add_zero]
  have:=nz (x i-a);have:=nz (x i-b)
  --> this✝ : rr e (x i - a) ≠ 0;  this : rr e (x i - b) ≠ 0  ⊢ (long)
  field_simp;ring
 have f':=f.continuous_deriv le_rfl
 --> f' : Continuous (deriv F)
 have g':=g.continuous_deriv le_rfl
 --> g' : Continuous (deriv G)
 have f0:=f.continuous
 --> f0 : Continuous F
 have g0:=g.continuous
 --> g0 : Continuous G
 have K:=isCompact_Icc (a:=(-1:ℝ)) (b:=1)
 --> K : IsCompact (Set.Icc (-1) 1)
 obtain ⟨C,hC⟩:=(IsCompact.prod s (K.prod (K.prod K))).exists_bound_of_continuousOn (f:=fun z:Cf×ℝ×ℝ×ℝ=>D0 F G (rr z.2.1 (z.1 i-a)) (rr z.2.1 (z.1 i-b)) z.2.2.1 z.2.2.2) (Continuous.continuousOn (by unfold D0 rr;fun_prop))
 --> C : ℝ
 --> hC : ∀ x ∈ tsupport ψ ×ˢ Set.Icc (-1) 1 ×ˢ Set.Icc (-1) 1 ×ˢ Set.Icc (-1) 1, ‖D0 F G (rr x.2.1 (x.1 i - a)) (rr x.2.1 (x.1 i - b)) x.2.2.1 x.2.2.2‖ ≤ C
 let e:=fun n:ℕ=>1/((n:ℝ)+1)
 have ep (n):0<e n:=by positivity
 have c2:Continuous fun x=>ψ x^2:=by fun_prop
 let w:=fun x:Cf=>C*(ψ x^2+‖x i-a‖⁻¹*ψ x^2+‖x i-b‖⁻¹*ψ x^2)
 have I:Integrable w:=(((c2.integrable_of_hasCompactSupport (s2 c s)).add ((n1 i a).2 _ c2 (s2 c s))).add ((n1 i b).2 _ c2 (s2 c s))).const_mul C
 have B (e) (he:e∈Set.Icc (-1:ℝ) 1):∀ᵐ x:Cf,‖u e x‖≤w x:=by
  filter_upwards [(n1 i a).1,(n1 i b).1] with x ha hb
  --> x : Cf;  ha : x i - a ≠ 0;  hb : x i - b ≠ 0
  by_cases z:ψ x=0
  --> z : ψ x = 0
  · simp [u,w,z]
  --> z : ¬ψ x = 0
  have:=hC (x,e,_,_) ⟨subset_tsupport _ z,he,rb e (x i-a) k,rb e (x i-b) k⟩
  simp only [norm_prod_le_iff] at this
  --> this : ‖(D0 F G (rr e (x i - a)) (rr e (x i - b)) ((x i - a).ofLp k / rr e (x i - a)) ((x i - b).ofLp k / rr e (x i - b))).1‖ ≤ C ∧ ‖(D0 F G (rr e (x i - a)) (rr e (x i - b)) ((x i - a).ofLp k / rr e (x i - a)) ((x i - b).ofLp k / rr e (x i - b))).2.1‖ ≤ C ∧ ‖(D0 F G (rr e (x i - a)) (rr e (x i - b)) ((x i - a).ofLp k / rr e (x i - a)) ((x i - b).ofLp k / rr e (x i - b))).2.2‖ ≤ C
  have m (z:Space) (h:z≠0):‖(rr e z)⁻¹‖≤‖z‖⁻¹:=by
   rw [norm_inv];/-> ⊢ ‖rr e z‖⁻¹ ≤ ‖z‖⁻¹ -/ exact inv_anti₀ (norm_pos_iff.2 h) ((rle e z).trans (le_abs_self _))
  exact (norm_mul_le_of_le (norm_add_le_of_le (norm_add_le_of_le this.1 (norm_mul_le_of_le this.2.1 (m _ ha))) (norm_mul_le_of_le this.2.2 (m _ hb))) (Real.norm_of_nonneg (sq_nonneg (ψ x))).le).trans_eq (by simp only [w];/-> ⊢ (C + C * ‖x i - a‖⁻¹ + C * ‖x i - b‖⁻¹) * ψ x ^ 2 = C * (ψ x ^ 2 + ‖x i - a‖⁻¹ * ψ x ^ 2 + ‖x i - b‖⁻¹ * ψ x ^ 2) -/ ring)
 have T:∀ᵐ x:Cf,Tendsto (fun n=>u (e n) x) atTop (𝓝 (u 0 x)):=by
  filter_upwards [(n1 i a).1,(n1 i b).1] with x ha hb
  --> x : Cf;  ha : x i - a ≠ 0;  hb : x i - b ≠ 0
  have:rr 0 (x i-a)≠0:=by simpa [rr] using ha
  have:rr 0 (x i-b)≠0:=by simpa [rr] using hb
  have:ContinuousAt (fun e=>u e x) 0:=by simp only [u,DD,D0,rr];fun_prop (disch:=assumption)
  exact this.tendsto.comp tendsto_one_div_add_atTop_nhds_zero_nat
 have M (n):=(A _ (ep n)).1.1
 --> M : ∀ (n : ℕ), AEStronglyMeasurable (u (e n)) volume
 have J:=I.mono' (aestronglyMeasurable_of_tendsto_ae _ M T) (B 0 (by simp))
 --> J : Integrable (u 0) volume
 refine ⟨(ik c s _).sub J,?_⟩
 --> ⊢ 0 ≤ ∫ (x : Cf), (fun x => (fderiv ℝ ψ x) (ev i k) ^ 2 - DD F G 0 (x i - a) (x i - b) k * ψ x ^ 2) x
 rw [integral_sub (ik c s _) J,sub_nonneg]
 --> ⊢ ∫ (a : Cf), u 0 a ≤ ∫ (a : Cf), (fderiv ℝ ψ a) (ev i k) ^ 2
 exact le_of_tendsto' (tendsto_integral_of_dominated_convergence w M I (fun n=>B _ ⟨by linarith [ep n],div_le_one_of_le₀ (by simp) (by positivity)⟩) T) fun n=>(A _ (ep n)).2
end
lemma one (H:Facts) (a b:Space) (h:a≠b):∃F G c,ContDiff ℝ 1 F ∧ ContDiff ℝ 1 G ∧ 0≤c ∧ ∀z,z-a≠0→z-b≠0→9*‖z-a‖⁻¹+7*‖z-b‖⁻¹≤(∑k,DD F G 0 (z-a) (z-b) k)/2+(51.727+63/16/‖a-b‖)+30*ww c (‖z-a‖+‖z-b‖):=by
 have r:=norm_pos_iff.2 (sub_ne_zero.2 h)
 --> r : 0 < ‖a - b‖
 obtain ⟨F,G,c,f,g,p,E⟩:=fields H _ r
 --> F G : ℝ → ℝ;  c : ℝ;  f : ContDiff ℝ 1 F;  g : ContDiff ℝ 1 G;  p : 0 ≤ c
 --> E : ∀ (x y : ℝ), ‖a - b‖ ≤ x → -‖a - b‖ ≤ y → y ≤ ‖a - b‖ → 0 ≤ EE ‖a - b‖ c x y (F x) (G y) (deriv F x) (deriv G y)
 refine ⟨F,G,c,f,g,p,fun z hu hv=>?_⟩
 --> z : Space;  hu : z - a ≠ 0;  hv : z - b ≠ 0
 have e:‖a-b‖=‖(z-a)-(z-b)‖:=by rw [norm_sub_rev];congr 1;/-> ⊢ b - a = z - a - (z - b) -/ abel
 generalize z-a=u at *
 --> u : Space;  hu : u ≠ 0;  e : ‖a - b‖ = ‖u - (z - b)‖
 --> ⊢ 9 * ‖u‖⁻¹ + 7 * ‖z - b‖⁻¹ ≤ (∑ k, DD F G 0 u (z - b) k) / 2 + (51.727 + 63 / 16 / ‖a - b‖) + 30 * ww c (‖u‖ + ‖z - b‖)
 generalize z-b=v at *
 --> v : Space;  hv : v ≠ 0;  e : ‖a - b‖ = ‖u - v‖
 --> ⊢ 9 * ‖u‖⁻¹ + 7 * ‖v‖⁻¹ ≤ (∑ k, DD F G 0 u v k) / 2 + (51.727 + 63 / 16 / ‖a - b‖) + 30 * ww c (‖u‖ + ‖v‖)
 generalize ‖a-b‖=R at *
 --> R : ℝ;  r : 0 < R
 --> E : ∀ (x y : ℝ), R ≤ x → -R ≤ y → y ≤ R → 0 ≤ EE R c x y (F x) (G y) (deriv F x) (deriv G y)
 --> e : R = ‖u - v‖
 --> ⊢ 9 * ‖u‖⁻¹ + 7 * ‖v‖⁻¹ ≤ (∑ k, DD F G 0 u v k) / 2 + (51.727 + 63 / 16 / R) + 30 * ww c (‖u‖ + ‖v‖)
 have t:=abs_le.1 (abs_norm_sub_norm_le u v)
 --> t : -‖u - v‖ ≤ ‖u‖ - ‖v‖ ∧ ‖u‖ - ‖v‖ ≤ ‖u - v‖
 rw [←e] at t
 --> t : -R ≤ ‖u‖ - ‖v‖ ∧ ‖u‖ - ‖v‖ ≤ R
 have E:=E (‖u‖+‖v‖) _ (e.trans_le (norm_sub_le u v)) t.1 t.2
 --> E : 0 ≤ EE R c (‖u‖ + ‖v‖) (‖u‖ - ‖v‖) (F (‖u‖ + ‖v‖)) (G (‖u‖ - ‖v‖)) (deriv F (‖u‖ + ‖v‖)) (deriv G (‖u‖ - ‖v‖))
 have pu:=norm_pos_iff.2 hu
 --> pu : 0 < ‖u‖
 have pv:=norm_pos_iff.2 hv
 --> pv : 0 < ‖v‖
 have N (u:Space):∑k,u k^2=‖u‖^2:=by simp [EuclideanSpace.norm_sq_eq]
 let P:=F (‖u‖+‖v‖)+G (‖u‖-‖v‖)
 let Q:=F (‖u‖+‖v‖)-G (‖u‖-‖v‖)
 let S:=deriv F (‖u‖+‖v‖)+deriv G (‖u‖-‖v‖)
 let T:=(deriv F (‖u‖+‖v‖)-deriv G (‖u‖-‖v‖)-P*Q)/‖u‖/‖v‖
 have d (k):DD F G 0 u v k=((S-P^2-P/‖u‖)/‖u‖^2+T)*u k^2+((S-Q^2-Q/‖v‖)/‖v‖^2+T)*v k^2+(-T)*(u-v) k^2+(P/‖u‖+Q/‖v‖):=by
  simp [DD,D0,rr,P,Q,S,T];ring
 simp only [d,Finset.sum_add_distrib,←Finset.mul_sum,N,←e,Finset.sum_const,Finset.card_fin,nsmul_eq_mul]
 --> ⊢ 9 * ‖u‖⁻¹ + 7 * ‖v‖⁻¹ ≤ (((S - P ^ 2 - P / ‖u‖) / ‖u‖ ^ 2 + T) * ‖u‖ ^ 2 + ((S - Q ^ 2 - Q / ‖v‖) / ‖v‖ ^ 2 + T) * ‖v‖ ^ 2 + -T * R ^ 2 + (↑3 * (P / ‖u‖) + ↑3 * (Q / ‖v‖))) / 2 + (51.727 + 63 / 16 / R) + 30 * ww c (‖u‖ + ‖v‖)
 refine sub_nonneg.1 ((div_nonneg E (show 0≤2*‖u‖*‖v‖ by positivity)).trans_eq ?_)
 --> ⊢ EE R c (‖u‖ + ‖v‖) (‖u‖ - ‖v‖) (F (‖u‖ + ‖v‖)) (G (‖u‖ - ‖v‖)) (deriv F (‖u‖ + ‖v‖)) (deriv G (‖u‖ - ‖v‖)) / (2 * ‖u‖ * ‖v‖) = … - (9 * ‖u‖⁻¹ + 7 * ‖v‖⁻¹)
 simp only [EE,P,Q,S,T];push_cast;field_simp;ring
lemma pair (a b x y:Space) (c:ℝ) (p:0≤c) (h:x-y≠0):2*ww c (‖x-a‖+‖x-b‖)+2*ww c (‖y-a‖+‖y-b‖)≤‖x-y‖⁻¹:=by
 have r:=norm_pos_iff.2 h
 --> r : 0 < ‖x - y‖
 have t (a):=mul_le_mul_of_nonneg_left (dist_triangle_right x y a) (sq_nonneg c)
 --> t : ∀ (a : Space), c ^ 2 * dist x y ≤ c ^ 2 * (dist x a + dist y a)
 simp only [dist_eq_norm] at t
 --> t : ∀ (a : Space), c ^ 2 * ‖x - y‖ ≤ c ^ 2 * (‖x - a‖ + ‖y - a‖)
 have q:4*c-4*c^2*‖x-y‖≤‖x-y‖⁻¹:=by rw [←one_div,le_div_iff₀ r];/-> ⊢ (4 * c - 4 * c ^ 2 * ‖x - y‖) * ‖x - y‖ ≤ 1 -/ nlinarith [sq_nonneg (2*c*‖x-y‖-1)]
 have m (x:Space):0≤c^2*(‖x-a‖+‖x-b‖):=by positivity
 simp only [ww,max_def];/-> ⊢ ((2 * if c - c ^ 2 * (‖x - a‖ + ‖x - b‖) ≤ -c then -c else c - c ^ 2 * (‖x - a‖ + ‖x - b‖)) + 2 * if c - c ^ 2 * (‖y - a‖ + ‖y - b‖) ≤ -c then -c else c - c ^ 2 * (‖y - a‖ + ‖y - b‖)) ≤ ‖x - y‖⁻¹ -/ split_ifs <;> linarith [t a,t b,m x,m y,inv_pos.2 r]
lemma ps (w:Fin 16→ℝ):∑i,∑j∈Finset.Iio i,(2*w i+2*w j)=30*∑i,w i:=by
 have (i:Fin 16):Finset.Iio i=Finset.univ.filter (fun j=>j < i):=by ext;/-> ⊢ a✝ ∈ Finset.Iio i ↔ a✝ ∈ {j | j < i} -/ simp
 simp only [this,Finset.sum_filter,Fin.sum_univ_succ,Fin.sum_univ_zero]
 simp;ring
def Mo (R:Fin 5→Space):=molecule 16 8 (List.ofFn fun a=>((![9,4,1,1,1]:Fin 5→ℝ) a,R a))
lemma low (H:Facts) (R) (h:Function.Injective R) (ψ) (S:(Mo R).IsState ψ): -827.632≤(Mo R).energy ψ:=by
 obtain ⟨c,s,-,N⟩:=S
 --> c : ContDiff ℝ (↑⊤) ψ;  s : HasCompactSupport ψ;  N : ∫ (x : Fin 16 → Space), ψ x ^ 2 = 1
 replace c:ContDiff ℝ 1 ψ:=c.of_le (by simp)
 have c2:Continuous fun x=>ψ x^2:=by fun_prop
 have I:Integrable fun x=>ψ x^2:=c2.integrable_of_hasCompactSupport (s2 c s)
 choose F G d f g p E using fun a:Fin 4=>one H (R 0) (R a.succ) (h.ne (Fin.succ_ne_zero a).symm)
 --> F G : Fin 4 → ℝ → ℝ;  d : Fin 4 → ℝ;  f : ∀ (a : Fin 4), ContDiff ℝ 1 (F a)
 --> g : ∀ (a : Fin 4), ContDiff ℝ 1 (G a);  p : ∀ (a : Fin 4), 0 ≤ d a
 --> E : ∀ (a : Fin 4) (z : Space), z - R 0 ≠ 0 → z - R a.succ ≠ 0 → 9 * ‖z - R 0‖⁻¹ + 7 * ‖z - R a.succ‖⁻¹ ≤ (∑ k, DD (F a) (G a) 0 (z - R 0) (z - R a.succ) k) / 2 + (51.727 + 63 / 16 / ‖R 0 - R a.succ‖) + 30 * ww (d a) (‖z - R 0‖ + ‖z - R a.succ‖)
 have A:=gs fun a=>gm (gs fun i=>gs fun k=>hardy c s (f a) (g a) (R 0) (R a.succ) i k) (if a=0 then 4/14 else 1/14) (by positivity)
 --> A : Gd fun x => ∑ i, (if i = 0 then 4 / 14 else 1 / 14) * ∑ i_1, ∑ i_2, ((fderiv ℝ ψ x) (ev i_1 i_2) ^ 2 - DD (F i) (G i) 0 (x i_1 - R 0) (x i_1 - R i.succ) i_2 * ψ x ^ 2)
 let Z:Fin 5→ℝ:=![9,4,1,1,1]
 let ν:=nuclearRepulsion (List.ofFn fun a=>(Z a,R a))
 have nu:36/‖R 0-R 1‖+9/‖R 0-R 2‖+9/‖R 0-R 3‖+9/‖R 0-R 4‖≤ν:=by
  simp [ν,Z,List.ofFn_succ,nuclearRepulsion]
  --> ⊢ … ≤ 9 * 4 / ‖R 0 - R 1‖ + (9 / ‖R 0 - R 2‖ + (9 / ‖R 0 - R 3‖ + 9 / ‖R 0 - R 4‖)) + (4 / ‖R 1 - R 2‖ + (4 / ‖R 1 - R 3‖ + 4 / ‖R 1 - R 4‖) + (‖R 2 - R 3‖⁻¹ + ‖R 2 - R 4‖⁻¹ + ‖R 3 - R 4‖⁻¹))
  apply sub_nonneg.1;ring_nf;/-> ⊢ 0 ≤ ‖R 1 - R 2‖⁻¹ * 4 + ‖R 1 - R 3‖⁻¹ * 4 + ‖R 1 - R 4‖⁻¹ * 4 + ‖R 2 - R 3‖⁻¹ + ‖R 2 - R 4‖⁻¹ + ‖R 3 - R 4‖⁻¹ -/ positivity
 have P (x):(Mo R).potential x=(∑i,∑j∈Finset.Iio i,‖x i-x j‖⁻¹)-(∑i,∑a,Z a*‖x i-R a‖⁻¹)+ν:=by
  simp only [Mo,molecule,coulomb,List.map_ofFn,List.sum_ofFn,Function.comp_def,div_eq_mul_inv,one_mul,Finset.sum_sub_distrib,ν,Z]
 have K (x):kinetic (Mo R).mass ψ x=(∑i,∑k,fderiv ℝ ψ x (ev i k)^2)/2:=by simp only [kinetic,Mo,molecule,ev,mul_one,Finset.sum_div]
 have J:Integrable fun x=>kinetic (Mo R).mass ψ x+(Mo R).potential x*ψ x^2:=by
  simp only [P,K,add_mul,sub_mul,Finset.sum_mul,mul_assoc]
  --> ⊢ Integrable (fun x => (∑ i, ∑ k, (fderiv ℝ ψ x) (ev i k) ^ 2) / 2 + (∑ x_1, ∑ i < x_1, ‖x x_1 - x i‖⁻¹ * ψ x ^ 2 - ∑ x_1, ∑ x_2, Z x_2 * (‖x x_1 - R x_2‖⁻¹ * ψ x ^ 2) + ν * ψ x ^ 2)) volume
  refine Integrable.add (.div_const ?_ _) (.add (.sub ?_ ?_) (I.const_mul _)) <;> refine integrable_finset_sum _ fun i _=>integrable_finset_sum _ fun j hj=>?_
  --> i : Fin 16;  x✝ : i ∈ Finset.univ;  j : Fin 3;  hj : j ∈ Finset.univ
  --> ⊢ Integrable (fun x => (fderiv ℝ ψ x) (ev i j) ^ 2) volume
  · exact ik c s _
  --> i : Fin 16;  x✝ : i ∈ Finset.univ;  j : Fin 16;  hj : j ∈ Finset.Iio i
  --> ⊢ Integrable (fun x => ‖x i - x j‖⁻¹ * ψ x ^ 2) volume
  · exact (n2 i j (Finset.mem_Iio.1 hj).ne).2 _ c2 (s2 c s)
  --> i : Fin 16;  x✝ : i ∈ Finset.univ;  j : Fin 5;  hj : j ∈ Finset.univ
  --> ⊢ Integrable (fun x => Z j * (‖x i - R j‖⁻¹ * ψ x ^ 2)) volume
  · exact ((n1 i _).2 _ c2 (s2 c s)).const_mul _
 refine le_trans ?_ (integral_mono_ae (A.1.add (I.const_mul (-827.632))) J ?_)
 --> ⊢ -827.632 ≤ ∫ (x : Fin 16 → Space), ((fun x => ∑ i, (if i = 0 then 4 / 14 else 1 / 14) * ∑ i_1, ∑ i_2, ((fderiv ℝ ψ x) (ev i_1 i_2) ^ 2 - DD (F i) (G i) 0 (x i_1 - R 0) (x i_1 - R i.succ) i_2 * ψ x ^ 2)) + fun x => -827.632 * ψ x ^ 2) x
 · rw [integral_add' A.1 (I.const_mul _),integral_const_mul,N];/-> ⊢ -827.632 ≤ (∫ (a : Cf), ∑ i, (if i = 0 then 4 / 14 else 1 / 14) * ∑ i_1, ∑ i_2, ((fderiv ℝ ψ a) (ev i_1 i_2) ^ 2 - DD (F i) (G i) 0 (a i_1 - R 0) (a i_1 - R i.succ) i_2 * ψ a ^ 2)) + -827.632 * 1 -/ linarith [A.2]
 --> ⊢ ((fun x => ∑ i, (if i = 0 then 4 / 14 else 1 / 14) * ∑ i_1, ∑ i_2, ((fderiv ℝ ψ x) (ev i_1 i_2) ^ 2 - DD (F i) (G i) 0 (x i_1 - R 0) (x i_1 - R i.succ) i_2 * ψ x ^ 2)) + fun x => -827.632 * ψ x ^ 2) ≤ᵐ[volume] fun x => kinetic (Mo R).mass ψ x + (Mo R).potential x * ψ x ^ 2
 have ae:∀ᵐ x:Cf,∀i j,j≠i→x i-x j≠0:=ae_all_iff.2 fun i=>ae_all_iff.2 fun j=>ae_all_iff.2 fun h=>(n2 i j h).1
 filter_upwards [ae,ae_all_iff.2 fun i=>ae_all_iff.2 fun a=>(n1 i (R a)).1] with x u v
 --> x : Fin 16 → Space;  u : ∀ (i j : Fin 16), j ≠ i → x i - x j ≠ 0
 --> v : ∀ (i : Fin 16) (i_1 : Fin 5), x i - R i_1 ≠ 0
 --> ⊢ ((fun x => ∑ i, (if i = 0 then 4 / 14 else 1 / 14) * ∑ i_1, ∑ i_2, ((fderiv ℝ ψ x) (ev i_1 i_2) ^ 2 - DD (F i) (G i) 0 (x i_1 - R 0) (x i_1 - R i.succ) i_2 * ψ x ^ 2)) + fun x => -827.632 * ψ x ^ 2) x ≤ kinetic (Mo R).mass ψ x + (Mo R).potential x * ψ x ^ 2
 have B (a:Fin 4):9*(∑i,‖x i-R 0‖⁻¹)+7*(∑i,‖x i-R a.succ‖⁻¹)≤(∑i,∑k,DD (F a) (G a) 0 (x i-R 0) (x i-R a.succ) k)/2+16*51.727+63/‖R 0-R a.succ‖+∑i,∑j∈Finset.Iio i,‖x i-x j‖⁻¹:=by
  have l:=Finset.sum_le_sum (s:=.univ) fun i _=>E a (x i) (v _ _) (v _ _)
  --> l : ∑ i, (9 * ‖x i - R 0‖⁻¹ + 7 * ‖x i - R a.succ‖⁻¹) ≤ ∑ i, ((∑ k, DD (F a) (G a) 0 (x i - R 0) (x i - R a.succ) k) / 2 + (51.727 + 63 / 16 / ‖R 0 - R a.succ‖) + 30 * ww (d a) (‖x i - R 0‖ + ‖x i - R a.succ‖))
  have m:=Finset.sum_le_sum (s:=.univ) fun i _=>Finset.sum_le_sum fun j hj=>pair (R 0) (R a.succ) _ _ _ (p a) (u i j (Finset.mem_Iio.1 hj).ne)
  --> m : ∑ i, ∑ i_1 < i, (2 * ww (d a) (‖x i - R 0‖ + ‖x i - R a.succ‖) + 2 * ww (d a) (‖x i_1 - R 0‖ + ‖x i_1 - R a.succ‖)) ≤ ∑ i, ∑ i_1 < i, ‖x i - x i_1‖⁻¹
  rw [ps] at m
  --> m : 30 * ∑ i, ww (d a) (‖x i - R 0‖ + ‖x i - R a.succ‖) ≤ ∑ i, ∑ i_1 < i, ‖x i - x i_1‖⁻¹
  simp only [Finset.sum_add_distrib,←Finset.mul_sum,←Finset.sum_div,Finset.sum_const,Finset.card_fin,nsmul_eq_mul] at l
  --> l : 9 * ∑ i, ‖x i - R 0‖⁻¹ + 7 * ∑ i, ‖x i - R a.succ‖⁻¹ ≤ (∑ i, ∑ k, …) / 2 + (↑16 * 51.727 + ↑16 * 63 / 16 / ‖R 0 - R a.succ‖) + 30 * ∑ i, …
  linear_combination l+m
 have b0:=B 0;have b1:=B 1;have b2:=B 2;have b3:=B 3
 --> b0 : 9 * ∑ i, ‖x i - R 0‖⁻¹ + 7 * ∑ i, ‖x i - R (Fin.succ 0)‖⁻¹ ≤ (∑ i, ∑ k, DD (F 0) (G 0) 0 (x i - R 0) (x i - R (Fin.succ 0)) k) / 2 + 16 * 51.727 + 63 / ‖R 0 - R (Fin.succ 0)‖ + ∑ i, ∑ j < i, ‖x i - x j‖⁻¹
 --> b1 : 9 * ∑ i, ‖x i - R 0‖⁻¹ + 7 * ∑ i, ‖x i - R (Fin.succ 1)‖⁻¹ ≤ (∑ i, ∑ k, DD (F 1) (G 1) 0 (x i - R 0) (x i - R (Fin.succ 1)) k) / 2 + 16 * 51.727 + 63 / ‖R 0 - R (Fin.succ 1)‖ + ∑ i, ∑ j < i, ‖x i - x j‖⁻¹
 --> b2 : 9 * ∑ i, ‖x i - R 0‖⁻¹ + 7 * ∑ i, ‖x i - R (Fin.succ 2)‖⁻¹ ≤ (∑ i, ∑ k, DD (F 2) (G 2) 0 (x i - R 0) (x i - R (Fin.succ 2)) k) / 2 + 16 * 51.727 + 63 / ‖R 0 - R (Fin.succ 2)‖ + ∑ i, ∑ j < i, ‖x i - x j‖⁻¹
 --> b3 : 9 * ∑ i, ‖x i - R 0‖⁻¹ + 7 * ∑ i, ‖x i - R (Fin.succ 3)‖⁻¹ ≤ (∑ i, ∑ k, DD (F 3) (G 3) 0 (x i - R 0) (x i - R (Fin.succ 3)) k) / 2 + 16 * 51.727 + 63 / ‖R 0 - R (Fin.succ 3)‖ + ∑ i, ∑ j < i, ‖x i - x j‖⁻¹
 simp only [Pi.add_apply,P,K,Fin.sum_univ_four,Fin.sum_univ_five,Finset.sum_sub_distrib,Finset.sum_add_distrib,←Finset.sum_mul,←Finset.mul_sum]
 simp [Z] at b0 b1 b2 b3 ⊢
 --> b0 : 9 * ∑ i, ‖x i - R 0‖⁻¹ + 7 * ∑ x_1, ‖x x_1 - R 1‖⁻¹ ≤ (∑ x_1, ∑ x_2, DD (F 0) (G 0) 0 (x x_1 - R 0) (x x_1 - R 1) x_2) / 2 + 16 * 51.727 + 63 / ‖R 0 - R 1‖ + ∑ i, ∑ j < i, ‖x i - x j‖⁻¹
 --> b1 : 9 * ∑ i, ‖x i - R 0‖⁻¹ + 7 * ∑ x_1, ‖x x_1 - R 2‖⁻¹ ≤ (∑ x_1, ∑ x_2, DD (F 1) (G 1) 0 (x x_1 - R 0) (x x_1 - R 2) x_2) / 2 + 16 * 51.727 + 63 / ‖R 0 - R 2‖ + ∑ i, ∑ j < i, ‖x i - x j‖⁻¹
 --> b2 : 9 * ∑ i, ‖x i - R 0‖⁻¹ + 7 * ∑ x_1, ‖x x_1 - R 3‖⁻¹ ≤ (∑ x_1, ∑ x_2, DD (F 2) (G 2) 0 (x x_1 - R 0) (x x_1 - R 3) x_2) / 2 + 16 * 51.727 + 63 / ‖R 0 - R 3‖ + ∑ i, ∑ j < i, ‖x i - x j‖⁻¹
 --> b3 : 9 * ∑ i, ‖x i - R 0‖⁻¹ + 7 * ∑ x_1, ‖x x_1 - R 4‖⁻¹ ≤ (∑ x_1, ∑ x_2, DD (F 3) (G 3) 0 (x x_1 - R 0) (x x_1 - R 4) x_2) / 2 + 16 * 51.727 + 63 / ‖R 0 - R 4‖ + ∑ i, ∑ j < i, ‖x i - x j‖⁻¹
 --> ⊢ (long)
 linear_combination ψ x^2*((4*b0+b1+b2+b3)/7+nu)
lemma low2 (H:Facts) (R) (h:Function.Injective R): -827.632≤energyAt R:=
 Real.le_sInf (by rintro _ ⟨ψ,s,rfl⟩;exact low H R h ψ s) (by norm_num)
lemma scale (R ψ) (S:(Mo R).IsState ψ) (t:ℝ) (p:0<t):∃φ,(Mo (t⁻¹•R)).IsState φ ∧ (Mo (t⁻¹•R)).energy φ=t*∫x,t*kinetic (Mo R).mass ψ x+(Mo R).potential x*ψ x^2:=by
 obtain ⟨c,s,a,N⟩:=S
 --> c : ContDiff ℝ (↑⊤) ψ;  s : HasCompactSupport ψ;  a : (Mo R).Allowed ψ
 --> N : ∫ (x : Fin 16 → Space), ψ x ^ 2 = 1
 have C (f:Cf→ℝ):∫x,t^48*f (t•x)=∫x,f x:=by
  rw [integral_const_mul,Measure.integral_comp_smul_of_nonneg volume f t (hR:=p.le)]
  --> ⊢ t ^ 48 * (t ^ Module.finrank ℝ Cf)⁻¹ • ∫ (x : Cf), f x = ∫ (x : Cf), f x
  simp [Module.finrank_pi_fintype,p.ne']
 refine ⟨fun x=>t^24*ψ (t•x),⟨by fun_prop,(s.comp_smul p.ne').mul_left,fun i j h k x=>?_,?_⟩,?_⟩
 --> i j : Fin 16;  h : i ≠ j;  k : ↑i < 8 ↔ ↑j < 8;  x : Fin 16 → Space
 --> ⊢ (fun x => t ^ 24 * ψ (t • x)) (x ∘ ⇑(Equiv.swap i j)) = -(fun x => t ^ 24 * ψ (t • x)) x
 · exact (congrArg (t^24*·) (a i j h k (t•x))).trans (mul_neg _ _)
 --> ⊢ ∫ (x : Fin 16 → Space), (fun x => t ^ 24 * ψ (t • x)) x ^ 2 = 1
 · rw [←N,←C fun x=>ψ x^2];congr 1;ext x;/-> x : Fin 16 → Space  ⊢ (fun x => t ^ 24 * ψ (t • x)) x ^ 2 = t ^ 48 * ψ (t • x) ^ 2 -/ ring
 --> ⊢ ((Mo (t⁻¹ • R)).energy fun x => t ^ 24 * ψ (t • x)) = …
 symm
 --> ⊢ … = (Mo (t⁻¹ • R)).energy fun x => t ^ 24 * ψ (t • x)
 rw [←C,←integral_const_mul,Particles.energy];congr 1;ext x
 --> x : Cf
 --> ⊢ t * (t ^ 48 * (t * kinetic (Mo R).mass ψ (t • x) + (Mo R).potential (t • x) * ψ (t • x) ^ 2)) = kinetic (Mo (t⁻¹ • R)).mass (fun x => t ^ 24 * ψ (t • x)) x + (Mo (t⁻¹ • R)).potential x * (t ^ 24 * ψ (t • x)) ^ 2
 have d:=(((c.differentiable (by simp) (t•x)).hasFDerivAt.comp x ((hasFDerivAt_id x).const_smul t)).const_mul (t^24)).fderiv
 --> d : fderiv ℝ (fun y => t ^ 24 * (ψ ∘ HSMul.hSMul t) y) x = t ^ 24 • fderiv ℝ ψ (t • x) ∘SL (t • ContinuousLinearMap.id ℝ Cf)
 have P:(Mo (t⁻¹•R)).potential x=t*(Mo R).potential (t•x):=by
  obtain ⟨Q,rfl⟩:∃Q,R=t•Q:=⟨t⁻¹•R,by simp [p.ne']⟩
  --> ⊢ (Mo (t⁻¹ • t • Q)).potential x = t * (Mo (t • Q)).potential (t • x)
  rw [inv_smul_smul₀ p.ne']
  --> ⊢ (Mo Q).potential x = t * (Mo (t • Q)).potential (t • x)
  have e (z:ℝ) (a b:Space):z/‖t•a-t•b‖=t⁻¹*(z/‖a-b‖):=by rw [←smul_sub,norm_smul,Real.norm_of_nonneg p.le];/-> ⊢ z / (t * ‖a - b‖) = t⁻¹ * (z / ‖a - b‖) -/ ring
  simp only [Mo,molecule,coulomb,List.ofFn_succ,List.ofFn_zero,nuclearRepulsion,List.map_cons,List.map_nil,List.sum_cons,List.sum_nil,Pi.smul_apply,e,add_zero,←mul_add,←Finset.mul_sum,←mul_sub,mul_inv_cancel_left₀ p.ne']
 have K:kinetic (Mo (t⁻¹•R)).mass (fun x=>t^24*ψ (t•x)) x=t^50*kinetic (Mo R).mass ψ (t•x):=by
  simp only [kinetic,Finset.mul_sum]
  --> ⊢ ∑ i, ∑ k, (fderiv ℝ (fun x => t ^ 24 * ψ (t • x)) x) (Pi.single i (EuclideanSpace.single k 1)) ^ 2 / (2 * (Mo (t⁻¹ • R)).mass i) = ∑ x_1, ∑ i, t ^ 50 * ((fderiv ℝ ψ (t • x)) (Pi.single x_1 (EuclideanSpace.single i 1)) ^ 2 / (2 * (Mo R).mass x_1))
  refine Finset.sum_congr rfl fun i _=>Finset.sum_congr rfl fun k _=>?_
  --> i : Fin 16;  x✝¹ : i ∈ Finset.univ;  k : Fin 3;  x✝ : k ∈ Finset.univ
  --> ⊢ … = t ^ 50 * ((fderiv ℝ ψ (t • x)) (Pi.single i (EuclideanSpace.single k 1)) ^ 2 / (2 * (Mo R).mass i))
  erw [d];simp [Mo,molecule];/-> ⊢ (t ^ 24 * (t * …)) ^ 2 / 2 = t ^ 50 * ((fderiv ℝ ψ (t • x)) (Pi.single i (EuclideanSpace.single k 1)) ^ 2 / 2) -/ ring
 rw [P,K];/-> ⊢ … = t ^ 50 * kinetic (Mo R).mass ψ (t • x) + t * (Mo R).potential (t • x) * (t ^ 24 * ψ (t • x)) ^ 2 -/ ring
theorem main : Facts → Claim (-827.632) ∧ ¬Claim (0.000001) := by
 intro H
 --> H : Facts
 have l:∀y∈energyAt '' {R|Function.Injective R}, -827.632≤y:=by rintro _ ⟨R,h,rfl⟩;/-> R : Fin 5 → Space;  h : R ∈ {R | Function.Injective R}  ⊢ -827.632 ≤ energyAt R -/ exact low2 H R h
 refine ⟨Real.le_sInf l (by norm_num),fun h=>?_⟩
 --> h : Claim 1e-6  ⊢ False
 have q (R) (i:Function.Injective R):0.000001≤ sInf ((Mo R).energy '' {ψ|(Mo R).IsState ψ}):=le_trans h (csInf_le ⟨_,l⟩ ⟨R,i,rfl⟩)
 obtain ⟨R,i⟩:∃R:Fin 5→Space,Function.Injective R:=⟨fun a=>EuclideanSpace.single 0 (a.val:ℝ),fun a b h=>Fin.ext (by simpa using congrArg (fun z:Space=>z 0) h)⟩
 rcases Set.eq_empty_or_nonempty {ψ|(Mo R).IsState ψ} with e|⟨ψ,S⟩
 --> e : {ψ | (Mo R).IsState ψ} = ∅
 · have:=q R i;rw [e] at this;/-> this : 1e-6 ≤ sInf ((Mo R).energy '' ∅) -/ norm_num at this
 --> ψ : (Fin 16 → Space) → ℝ;  S : ψ ∈ {ψ | (Mo R).IsState ψ}
 have K:Integrable (kinetic (Mo R).mass ψ):=integrable_finset_sum _ fun i _=>integrable_finset_sum _ fun k _=>(ik (S.1.of_le (by simp)) S.2.1 _).div_const _
 have C:Continuous fun t:ℝ=>t*∫x,t*kinetic (Mo R).mass ψ x+(Mo R).potential x*ψ x^2:=by
  by_cases I:Integrable fun x=>(Mo R).potential x*ψ x^2
  --> I : Integrable (fun x => (Mo R).potential x * ψ x ^ 2) volume
  · simp only [integral_add (K.const_mul _) I,integral_const_mul];/-> ⊢ Continuous fun t => t * ((t * ∫ (a : Fin 16 → Space), kinetic (Mo R).mass ψ a) + ∫ (a : Fin 16 → Space), (Mo R).potential a * ψ a ^ 2) -/ fun_prop
  --> I : ¬Integrable (fun x => (Mo R).potential x * ψ x ^ 2) volume
  · have (t:ℝ):∫x,t*kinetic (Mo R).mass ψ x+(Mo R).potential x*ψ x^2=0:=integral_undef fun j=>I ((integrable_add_iff_integrable_right (K.const_mul t)).1 j)
    simp only [this];/-> ⊢ Continuous fun t => t * 0 -/ fun_prop
 obtain ⟨t,p,u⟩:=((C.tendsto 0).eventually_lt_const (u:=0.000001) (by norm_num)).exists_gt
 --> t : ℝ;  p : 0 < t
 --> u : t * ∫ (x : Fin 16 → Space), t * kinetic (Mo R).mass ψ x + (Mo R).potential x * ψ x ^ 2 < 1e-6
 obtain ⟨φ,s,e⟩:=scale R ψ S t p
 --> φ : (Fin 16 → Space) → ℝ;  s : (Mo (t⁻¹ • R)).IsState φ
 --> e : (Mo (t⁻¹ • R)).energy φ = t * ∫ (x : Fin 16 → Space), t * kinetic (Mo R).mass ψ x + (Mo R).potential x * ψ x ^ 2
 have j:Function.Injective (t⁻¹•R):=(smul_right_injective Space (inv_ne_zero p.ne')).comp i
 have:=(q _ j).trans (csInf_le ⟨ -827.632,by rintro _ ⟨f,s,rfl⟩;exact low H _ j f s⟩ ⟨φ,s,e⟩)
 --> this : 1e-6 ≤ t * ∫ (x : Fin 16 → Space), t * kinetic (Mo R).mass ψ x + (Mo R).potential x * ψ x ^ 2
 linarith
```
